# BeN₂H₃⁺: spin 7: bounds proved in Lean

## Problem

I want rigorous lower and upper bounds on the lowest energy, in hartree, of the cluster BeN₂H₃⁺, among states with a total spin of at least 7. The Hamiltonian is the nonrelativistic Coulomb one, with fixed point nuclei, and the energy includes their repulsion. The Lean file below gives their positions in bohr.

## Result

The exact value is between -146.4331 and -121.633. The bounds differ by 17% of the size of the lower one.

## The claim in Lean 4

```lean
import Mathlib

open MeasureTheory

abbrev Space := EuclideanSpace ℝ (Fin 3)

/-- `N` quantum particles: their masses, their potential energy, and a condition on their wave function. -/
structure Particles (N : ℕ) where
  mass : Fin N → ℝ
  potential : (Fin N → Space) → ℝ
  Allowed : ((Fin N → Space) → ℝ) → Prop

def Particles.IsState {N : ℕ} (S : Particles N) (ψ : (Fin N → Space) → ℝ) : Prop :=
  ContDiff ℝ (⊤ : ℕ∞) ψ ∧ HasCompactSupport ψ ∧ S.Allowed ψ ∧ ∫ x, ψ x ^ 2 = 1

noncomputable def kinetic {N : ℕ} (mass : Fin N → ℝ) (ψ : (Fin N → Space) → ℝ)
    (x : Fin N → Space) : ℝ :=
  ∑ i, ∑ k, fderiv ℝ ψ x (Pi.single i (EuclideanSpace.single k 1)) ^ 2 / (2 * mass i)

noncomputable def Particles.energy {N : ℕ} (S : Particles N) (ψ : (Fin N → Space) → ℝ) : ℝ :=
  ∫ x, (kinetic S.mass ψ x + S.potential x * ψ x ^ 2)

noncomputable def Particles.groundEnergy {N : ℕ} (S : Particles N) : ℝ :=
  sInf (S.energy '' {ψ | S.IsState ψ})

/-- The Pauli principle for electrons, of which the first `up` have spin up and the rest spin down. -/
def Pauli {N : ℕ} (up : ℕ) (ψ : (Fin N → Space) → ℝ) : Prop :=
  ∀ i j : Fin N, i ≠ j → (i.val < up ↔ j.val < up) → ∀ x, ψ (x ∘ Equiv.swap i j) = -ψ x

/-- The Coulomb energy of electrons at `x`, among nuclei given as (charge, position). -/
noncomputable def coulomb {N : ℕ} (nuclei : List (ℝ × Space)) (x : Fin N → Space) : ℝ :=
  ∑ i, ((∑ j ∈ Finset.Iio i, 1 / ‖x i - x j‖) - (nuclei.map fun n => n.1 / ‖x i - n.2‖).sum)

/-- The Coulomb repulsion of the nuclei, with each pair counted once. -/
noncomputable def nuclearRepulsion : List (ℝ × Space) → ℝ
  | [] => 0
  | n :: rest => (rest.map fun m => n.1 * m.1 / ‖n.2 - m.2‖).sum + nuclearRepulsion rest

/-- `N` electrons, `up` of them with spin up, among fixed nuclei. -/
noncomputable def molecule (N up : ℕ) (nuclei : List (ℝ × Space)) : Particles N where
  mass _ := 1
  potential x := coulomb nuclei x + nuclearRepulsion nuclei
  Allowed := Pauli up

/-- The same particles, with a further condition on their wave function. -/
def Particles.restrict {N : ℕ} (S : Particles N) (P : ((Fin N → Space) → ℝ) → Prop) : Particles N :=
  { S with Allowed := fun ψ => S.Allowed ψ ∧ P ψ }

/-- The same particles, with `V` added to their potential energy. -/
def Particles.perturb {N : ℕ} (S : Particles N) (V : (Fin N → Space) → ℝ) : Particles N :=
  { S with potential := fun x => S.potential x + V x }

/-- The energy levels, by the min-max principle. They are counted from 0, with multiplicity. -/
noncomputable def Particles.level {N : ℕ} (S : Particles N) (k : ℕ) : ℝ :=
  sInf {E | ∃ ψ : Fin (k + 1) → (Fin N → Space) → ℝ, ∀ c : Fin (k + 1) → ℝ, ∑ a, c a ^ 2 = 1 →
    S.IsState (∑ a, c a • ψ a) ∧ S.energy (∑ a, c a • ψ a) ≤ E}

noncomputable def mean {N : ℕ} (f ψ : (Fin N → Space) → ℝ) : ℝ :=
  ∫ x, f x * ψ x ^ 2

/-- The value of `A` in the ground state, or its least value if there are several: the lower limit of
`A ψ` as the energy of `ψ` tends to the lowest. -/
noncomputable def Particles.groundValue {N : ℕ} (S : Particles N) (A : ((Fin N → Space) → ℝ) → ℝ) : ℝ :=
  sSup {a | ∃ ε > 0, ∀ ψ, S.IsState ψ → S.energy ψ ≤ S.groundEnergy + ε → a ≤ A ψ}

noncomputable def nuclei : List (ℝ × Space) :=
  [(7, !₂[0.004, 0.644, 0.171]), (7, !₂[-0.001, -0.262, -1.933]), (4, !₂[0.003, -0.165, 3.152]),
   (1, !₂[-0.02, -0.739, 5.548]), (1, !₂[-0.018, 0.919, -3.506]), (1, !₂[0.007, -2.195, -2.317])]

noncomputable def quantity : ℝ :=
  (molecule 20 17 nuclei).groundEnergy

def Claim (bound : ℝ) : Prop :=
  bound ≤ quantity
```

## Numerical facts

These assertions were checked in ball arithmetic. The proof assumes them, as the proposition `Facts` about exact real numbers, with their definitions in the namespace `Numerics`. A body of `...` stands for an array in the certificate.

```python
# Left out here: 73 repetitive lines, which define qm_gauss_derivative, qm_gauss_coefficient, qm_boys_down, qm_hermite_coulomb, qm_expansion, qm_product, qm_overlap, qm_slopes, qm_triple, ga, gA, gC and more.

def nen()->Nat: ...
def niv()->Nat: ...
def en(i:Nat,j:Nat)->Real: ...
def iv(i:Nat,j:Nat,k:Nat)->Nat: ...
def ci(i:Nat,j:Nat)->Nat: ...
def wd(i:Nat)->Real: ...
def PP(i:Nat)->Real: ...
def de(i:Nat,j:Nat)->Real: ...
def ba(i:Nat,j:Nat,k:Nat)->Real: ...
def tp(i:Nat,j:Nat,k:Nat)->Real: ...
def mx(i:Nat,j:Nat,k:Nat)->Nat: ...
def oo(i:Nat,j:Nat)->Real: ...
def sc(i:Nat)->Real: ...
def DD(i:Nat)->Real: ...
def la(i:Nat)->Real: ...
def tj(i:Nat)->Real: ...
def kj(i:Nat)->Nat: ...
def wj(i:Nat)->Real: ...
def dl()->Real: ...
def nz()->Nat: ...
def ny()->Nat: ...
def xx(i:Nat,j:Nat)->Real: ...
def pw(i:Nat)->Real: ...
def zz(i:Nat,j:Nat)->Real: ...
def yy(i:Nat,j:Nat)->Real: ...
def cut()->Real: ...
def ZZ(a:Nat)->Real: return real(7) if a==0 else real(7) if a==1 else real(4) if a==2 else real(1) if a==3 else real(1) if a==4 else real(1)
def XX(a:Nat,k:Nat)->Real: return (real(0.004) if k==0 else real(0.644) if k==1 else real(0.171)) if a==0 else (real(-0.001) if k==0 else real(-0.262) if k==1 else real(-1.933)) if a==1 else (real(0.003) if k==0 else real(-0.165) if k==1 else real(3.152)) if a==2 else (real(-0.02) if k==0 else real(-0.739) if k==1 else real(5.548)) if a==3 else (real(-0.018) if k==0 else real(0.919) if k==1 else real(-3.506)) if a==4 else (real(0.007) if k==0 else real(-2.195) if k==1 else real(-2.317))

@table(nc(),3)
def lo(i:Nat,k:Nat)->Real: return en(k,iv(k,ci(k,i),0))
@table(nc(),3)
def hi(i:Nat,k:Nat)->Real: return en(k,iv(k,ci(k,i),1))
@table(nc())
def vol(i:Nat)->Real: return prod(hi(i,k)-lo(i,k) for k in range(3))
assert all(-48<=lo(i,k) and lo(i,k)<hi(i,k) and hi(i,k)<=48 for i in range(nc()) for k in range(3))
assert all(hi(i,0)<=lo(j,0) or hi(j,0)<=lo(i,0) or hi(i,1)<=lo(j,1) or hi(j,1)<=lo(i,1) or hi(i,2)<=lo(j,2) or hi(j,2)<=lo(i,2) for i in range(nc()) for j in range(i))
assert sum(vol(i) for i in range(nc()))==884736

def lam(s:Nat)->Real: return (0.49979-ep())*(pi/96)**2*s+ka()
@table(3,nen(),10000)
def sp(k:Nat,e:Nat,m:Nat)->Real: return (en(k,e)+48)/sqrt(96) if m==0 else sqrt(2)/sqrt(96)*sin(m*(pi/96*(en(k,e)+48)))/(m*(pi/96))
@table(18,10000)
def ej(j:Nat,m:Nat)->Real: return exp(-tj(j)*real(m)**2)
@table(3,nen(),nen(),18)
def qe(k:Nat,e:Nat,f:Nat,j:Nat)->Real: return sum(ej(j,m)*sp(k,e,m)*sp(k,f,m) for m in range(kj(j)))
@table(3,niv(),niv(),18)
def qi(k:Nat,e:Nat,f:Nat,j:Nat)->Real: return qe(k,iv(k,e,1),iv(k,f,1),j)-qe(k,iv(k,e,1),iv(k,f,0),j)-qe(k,iv(k,e,0),iv(k,f,1),j)+qe(k,iv(k,e,0),iv(k,f,0),j)
@table(nc(),nc())
def GG(i:Nat,l:Nat)->Real: return (dl()*vol(i) if i==l else 0)+sum(wj(j)*prod(qi(k,ci(k,i),ci(k,l),j) for k in range(3)) for j in range(18))
assert 0<ka() and ep()<0.49979 and 0<dl() and 1<=lam(100000000)*dl()
assert all(0<=wj(j) for j in range(18))
assert all(1<=lam(s)*(dl()+sum(wj(j)*(exp(-tj(j)*s) if s<kj(j)**2 else 0) for j in range(18))) for s in range(100000000))

def flo(x:Real,d:Nat,b:Nat)->Nat: return b if d==0 else flo(x,d-1,b if x<real(b+2**(d-1)) else b+2**(d-1))
def gp(i:Nat,k:Nat,p:Nat)->Real: return lo(i,k)+p*((hi(i,k)-lo(i,k))/76)
def dn(i:Nat,a:Nat,k:Nat,p:Nat)->Real: return max(0,max(gp(i,k,p)-XX(a,k),XX(a,k)-gp(i,k,p+1)))**2
def dx(i:Nat,a:Nat,k:Nat,p:Nat)->Real: return max(XX(a,k)-gp(i,k,p),gp(i,k,p+1)-XX(a,k))**2
@table(nc(),6,3,76)
def ix(i:Nat,a:Nat,k:Nat,p:Nat)->Nat: return flo((dn(i,a,k,p)-ba(i,a,k))/de(i,a),10,0)
def rad(i:Nat,a:Nat,x:Real,y:Real)->Real: return sum(qq(a,j)*(erf(1/sqrt(wd(i)+vv(a,j))*y)/y) for j in range(3))-ZZ(a)/x
@table(nc(),6,560)
def rv(i:Nat,a:Nat,n:Nat)->Real: return rad(i,a,sqrt(max(sum(ba(i,a,k) for k in range(3))+de(i,a)*n,0.0000000001)),sqrt(max(sum(tp(i,a,k) for k in range(3))+de(i,a)*n,0.0000000001)))+oo(i,a)
@table(nc(),6,560)
def TT(i:Nat,a:Nat,n:Nat)->Nat: return flo(rv(i,a,n)/sc(i),22,0)
def NN(i:Nat,p:Nat,r:Nat,t:Nat)->Nat: return TT(i,0,ix(i,0,0,p)+ix(i,0,1,r)+ix(i,0,2,t))+TT(i,1,ix(i,1,0,p)+ix(i,1,1,r)+ix(i,1,2,t))+TT(i,2,ix(i,2,0,p)+ix(i,2,1,r)+ix(i,2,2,t))+TT(i,3,ix(i,3,0,p)+ix(i,3,1,r)+ix(i,3,2,t))+TT(i,4,ix(i,4,0,p)+ix(i,4,1,r)+ix(i,4,2,t))+TT(i,5,ix(i,5,0,p)+ix(i,5,1,r)+ix(i,5,2,t))
def HH(i:Nat)->Nat: return sum(70368744177664//NN(i,p,r,t)+1 for p in range(76) for r in range(76) for t in range(76))
assert all(0<=qq(a,j) and 0<vv(a,j) for a in range(6) for j in range(3))
assert all(ix(i,a,k,p)<=mx(i,a,k) and ba(i,a,k)+de(i,a)*ix(i,a,k,p)<=dn(i,a,k,p) and dx(i,a,k,p)<=tp(i,a,k)+de(i,a)*ix(i,a,k,p) for i in range(nc()) for a in range(6) for k in range(3) for p in range(76))
assert all(mx(i,a,0)+mx(i,a,1)+mx(i,a,2)<560 for i in range(nc()) for a in range(6))
assert all(0<TT(i,a,n) and sc(i)*TT(i,a,n)<=rv(i,a,n) for i in range(nc()) for a in range(6) for n in range(560))
assert all(0<wd(i) and 0<sc(i) and 0<la(i) and sum(oo(i,a) for a in range(6))<=PP(i)-mu()-ka()-1/sqrt(2*pi*wd(i)) and PP(i)/vol(i)-la(i)<=DD(i) and la(i)*(vol(i)/438976/sc(i)/70368744177664)*real(HH(i))<=1 for i in range(nc()))
assert 0<ep() and all(PP(i)/ep()<=(pi/(hi(i,k)-lo(i,k)))**2 for i in range(nc()) for k in range(3))

@table(ny(),nc())
def gy(a:Nat,i:Nat)->Real: return sum(GG(i,j)*xx(a,j) for j in range(nc()))
@table(ny(),nc())
def yg(a:Nat,i:Nat)->Real: return sum(xx(a,j)*GG(j,i) for j in range(nc()))
@table(ny(),ny())
def ygy(a:Nat,b:Nat)->Real: return sum(xx(a,i)*gy(b,i) for i in range(nc()))
@table(nc(),ny())
def WW(i:Nat,a:Nat)->Real: return 2*xx(a,i)-DD(i)*gy(a,i)-DD(i)*yg(a,i)-sum(yy(b,i)*ygy(b,a) for b in range(ny()))
def rr(a:Nat,b:Nat)->Real: return sum((XX(a,k)-XX(b,k))**2 for k in range(3))
def sof(x:Real,y:Real)->Real: return 2*x/sqrt(pi)*boys(0,x**2*y)
def zg(a:Nat,b:Nat)->Real: return sum(zz(a,i)*zz(b,i)*vol(i) for i in range(nc()))
assert mu()<=-0.501 and 0<=cut() and all(0<=pw(a) for a in range(nz()))
assert psd(nz(),lambda a,b:(real(1) if a==b else 0)-zg(a,b))
assert psd(nc(),lambda i,j:(DD(i) if i==j else 0)-DD(i)*GG(i,j)*DD(j)+sum(WW(i,a)*yy(a,j) for a in range(ny()))+sum(pw(a)*(zz(a,i)*zz(a,j)) for a in range(nz())))
def low(x:Real)->Real: return 17*mu()-sum(pw(a)*zg(a,a) for a in range(nz()))+3*(mu()-cut())-sum(max(pw(a)-cut(),0)*zg(a,a) for a in range(nz()))+x-sum(qq(a,j)*sof(1/sqrt(vv(a,j)+vv(b,l)),rr(a,b))*qq(b,l) for a in range(6) for j in range(3) for b in range(6) for l in range(3))/2

def ov(p:Nat,q:Nat,k:Nat)->Real: return qm_overlap(ga(p),gA(p,k),0,ga(q),gA(q,k),0)
@table(nb(),nb())
def SS(p:Nat,q:Nat)->Real: return prod(ov(p,q,k) for k in range(3))
@table(nb(),nb())
def KK(p:Nat,q:Nat)->Real: return prod(qm_product(ga(p),gA(p,k),0,ga(q),gA(q,k),0,0) for k in range(3))/(ga(p)+ga(q))
@table(nb(),nb(),3)
def pc(p:Nat,q:Nat,k:Nat)->Real: return (ga(p)*gA(p,k)+ga(q)*gA(q,k))/(ga(p)+ga(q))
@table(nb(),nb())
def h1(p:Nat,q:Nat)->Real: return sum(prod(qm_slopes(ga(p),gA(p,j),0,ga(q),gA(q,j),0) if j==k else ov(p,q,j) for j in range(3)) for k in range(3))/2-sum(ZZ(a)*(2*pi*KK(p,q)*boys(0,(ga(p)+ga(q))*sum((pc(p,q,k)-XX(a,k))**2 for k in range(3)))) for a in range(6))
def eri(p:Nat,q:Nat,r:Nat,s:Nat,x:Real,y:Real)->Real: return 2*pi**2*sqrt(pi/(x+y))*KK(p,q)*KK(r,s)*boys(0,x*y/(x+y)*sum((pc(p,q,k)-pc(r,s,k))**2 for k in range(3)))
@table(nb(),nb(),nb(),nb())
def ET(p:Nat,q:Nat,r:Nat,s:Nat)->Real: return eri(p,q,r,s,ga(p)+ga(q),ga(r)+ga(s)) if q<=p and s<=r and r<=p else 0
def EU(p:Nat,q:Nat,r:Nat,s:Nat)->Real: return ET(p,q,r,s) if r<=p else ET(r,s,p,q)
def gW(o:Nat,i:Nat,j:Nat)->Real: return sum(gC(o+j,p)*sum(SS(p,q)*gC(o+i,q) for q in range(nb())) for p in range(nb()))
@table(17,17)
def Wa(i:Nat,j:Nat)->Real: return gW(0,i,j)-sum(Wa(k,j)*Wa(k,i)/Wa(k,k) for k in range(i))
@table(17,nb())
def Ua(i:Nat,p:Nat)->Real: return (gC(0+i,p)-sum(Wa(k,i)/sqrt(Wa(k,k))*Ua(k,p) for k in range(i)))/sqrt(Wa(i,i))
@table(nb(),nb())
def Pa(p:Nat,q:Nat)->Real: return sum(Ua(i,p)*Ua(i,q) for i in range(17))
assert all(0<Wa(i,i) for i in range(17))
@table(3,3)
def Wb(i:Nat,j:Nat)->Real: return gW(17,i,j)-sum(Wb(k,j)*Wb(k,i)/Wb(k,k) for k in range(i))
@table(3,nb())
def Ub(i:Nat,p:Nat)->Real: return (gC(17+i,p)-sum(Wb(k,i)/sqrt(Wb(k,k))*Ub(k,p) for k in range(i)))/sqrt(Wb(i,i))
@table(nb(),nb())
def Pb(p:Nat,q:Nat)->Real: return sum(Ub(i,p)*Ub(i,q) for i in range(3))
assert all(0<Wb(i,i) for i in range(3))
assert all(0<ga(p) for p in range(nb()))
def upp(x:Real)->Real: return x+sum((Pa(p,q)+Pb(p,q))*h1(p,q) for p in range(nb()) for q in range(nb()))+sum(((Pa(p,q)+Pb(p,q))*(Pa(r,s)+Pb(r,s))-Pa(p,s)*Pa(q,r)-Pb(p,s)*Pb(q,r))*EU(max(p,q),min(p,q),max(r,s),min(r,s)) for p in range(nb()) for q in range(nb()) for r in range(nb()) for s in range(nb()))/2
def nrep(n:Nat)->Real: return sum(ZZ(a)*ZZ(b)/sqrt(sum((XX(a,k)-XX(b,k))**2 for k in range(3))) for a in range(n) for b in range(a))

assert -146.4331<=low(nrep(6)) and upp(nrep(6))< -121.633
```

The certificate's arrays, by value or by size: ga: 113; gA: 113 × 3; gC: 20 × 113; nb = 113; qq: 6 × 3; vv: 6 × 3; ep = 0.043; mu = -0.502; ka = 0.15; nc = 8938; nen = 188; niv = 517; en: 3 × 188; iv: 3 × 517 × 2; ci: 3 × 8938; wd: 8938; PP: 8938; de: 8938 × 6; ba: 8938 × 6 × 3; tp: 8938 × 6 × 3; mx: 8938 × 6 × 3; oo: 8938 × 6; sc: 8938; DD: 8938; la: 8938; tj: 18; kj = [10000, 10000, 10000, 8052, 5460, 3702, 2511, 1702, 1154, 783, 531, 360, 244, 165, 112, 76, 51, 35]; wj: 18; dl = 2.04422711296801e-05; nz = 17; ny = 19; xx: 19 × 8938; pw: 17; zz: 17 × 8938; yy: 19 × 8938; cut = 5.087172617624446.

## Proof

Comments that start with `-->` or `/->` are Lean's own output: what is new in the first goal and its hypotheses before the next tactic, apart from very long entries. In them, … is a subterm that hasn't changed since that goal or hypothesis was last shown.

```lean
-- Left out here: 1163 repetitive declarations (Config, unit, unitOf, …, Facts).
section
open QM Numerics Finset
def cel (i:ℕ):=cuboid (fun k=>lo i k) (fun k=>hi i k)
def big:=cuboid (fun _=> -48) (fun _=>48)
lemma mcel (i):MeasurableSet (cel i):=measurableSet_cuboid
lemma cvol (a b):volume (cuboid a b)=∏k,ENNReal.ofReal (b k-a k):=by
  rw [←(PiLp.volume_preserving_toLp (Fin 3)).measure_preimage measurableSet_cuboid.nullMeasurableSet,←Real.volume_pi_Ico]
  congr 1;ext;simp [cuboid]
lemma cfin (a b):volume (cuboid a b)≠⊤:=by rw [cvol];exact ENNReal.prod_ne_top (by simp)
lemma creal {a b:Fin 3→ℝ} (h:∀k,a k≤b k):volume.real (cuboid a b)=∏k,(b k-a k):=by
  simp [Measure.real,cvol,h]
lemma bnd (g:Geo.Facts) {i} (h:i∈range nc) (k:Fin 3): -48≤lo i k∧lo i k<hi i k∧hi i k≤48:=g.1 i (by simpa using h) k (by simp)
lemma vcel (g:Geo.Facts) {i} (h:i∈range nc):volume.real (cel i)=vol i:=by
  rw [cel,creal fun k=>(bnd g h k).2.1.le,vol,prod_range]
lemma csub (g:Geo.Facts) {i} (h:i∈range nc):cel i⊆big:=fun x hx k=>⟨(bnd g h k).1.trans (hx k).1,(hx k).2.trans_le (bnd g h k).2.2⟩
lemma uniq (g:Geo.Facts) {i j x} (h:i∈range nc) (h':j∈range nc) (a:x∈cel i) (b:x∈cel j):i=j:=by
  wlog l:j < i generalizing i j
  --> this : ∀ {i j : ℕ}, i ∈ range nc → j ∈ range nc → x ∈ cel i → x ∈ cel j → j < i → i = j;  l : ¬j < i
  · by_contra n;/-> n : ¬i = j  ⊢ False -/ exact n (this h' h b a (by omega)).symm
  --> l : j < i
  have:=g.2.1 i (by simpa using h) j (by simpa using l)
  --> this : hi i 0 ≤ lo j 0 ∨ hi j 0 ≤ lo i 0 ∨ hi i 1 ≤ lo j 1 ∨ hi j 1 ≤ lo i 1 ∨ hi i 2 ≤ lo j 2 ∨ hi j 2 ≤ lo i 2
  simp [cel,cuboid,Fin.forall_fin_succ] at a b
  --> a : (lo i 0 ≤ x.ofLp 0 ∧ x.ofLp 0 < hi i 0) ∧ (lo i 1 ≤ x.ofLp 1 ∧ x.ofLp 1 < hi i 1) ∧ lo i 2 ≤ x.ofLp 2 ∧ x.ofLp 2 < hi i 2
  --> b : (lo j 0 ≤ x.ofLp 0 ∧ x.ofLp 0 < hi j 0) ∧ (lo j 1 ≤ x.ofLp 1 ∧ x.ofLp 1 < hi j 1) ∧ lo j 2 ≤ x.ofLp 2 ∧ x.ofLp 2 < hi j 2
  grind
lemma cdis (g:Geo.Facts):(range nc:Set ℕ).PairwiseDisjoint cel:=fun i h j h' n=>Set.disjoint_left.2 fun _ a b=>n (uniq g h h' a b)
lemma cov (g:Geo.Facts):(⋃i∈range nc,cel i)=ᵐ[volume] big:=by
  have s:(⋃i∈range nc,cel i)⊆big:=Set.iUnion₂_subset fun i h=>csub g h
  refine ae_eq_of_subset_of_measure_ge s ?_ (measurableSet_biUnion _ fun i _=>mcel i).nullMeasurableSet (cfin _ _)
  --> ⊢ volume big ≤ volume (⋃ i ∈ range nc, cel i)
  refine (ENNReal.toReal_le_toReal (cfin _ _) (measure_ne_top_of_subset s (cfin _ _))).1 ?_
  --> ⊢ (volume (cuboid (fun x => -48) fun x => 48)).toReal ≤ (volume (⋃ i ∈ range nc, cel i)).toReal
  change volume.real _≤volume.real _
  --> ⊢ volume.real (cuboid (fun x => -48) fun x => 48) ≤ volume.real (⋃ i ∈ range nc, cel i)
  have e:∑i∈range nc,vol i=884736:=by have:=g.2.2;/-> this : ∑ i ∈ range nc, vol i = 884736 ∧ True -/ simpa using this
  rw [measureReal_biUnion_finset (cdis g) (fun i _=>mcel i) (fun _ _=>cfin _ _),sum_congr rfl fun i h=>vcel g h,e,creal (by norm_num)]
  --> ⊢ ∏ k, (48 - -48) ≤ 884736
  norm_num
lemma isplit (g:Geo.Facts) {f:Space→ℝ} (h:Integrable f):∫x in big,f x=∑i∈range nc,∫x in cel i,f x:=by
  rw [←setIntegral_congr_set (cov g),integral_biUnion_finset _ (fun i _=>mcel i) (cdis g) fun _ _=>h.integrableOn]
noncomputable def stp (c:ℕ→ℝ) (x:Space):=∑i∈range nc,c i*(cel i).indicator (fun _=>1) x
@[fun_prop] lemma rind (i):Rapid ((cel i).indicator fun _=>(1:ℝ)):=by
  refine ⟨measurable_const.indicator (mcel i),fun n=>?_⟩
  --> n : ℕ  ⊢ ∃ C, ∀ (x : Space), (1 + ‖x‖) ^ n * |(cel i).indicator (fun x => 1) x| ≤ C
  obtain ⟨C,h⟩:=(isCompact_Icc (a:=fun k:Fin 3=>lo i k) (b:=fun k=>hi i k)).exists_bound_of_continuousOn (f:=fun y=>(1+‖(WithLp.toLp 2 y:Space)‖)^n) (by fun_prop)
  --> C : ℝ;  h : ∀ x ∈ Set.Icc (fun k => lo i ↑k) fun k => hi i ↑k, ‖(1 + ‖WithLp.toLp 2 x‖) ^ n‖ ≤ C
  refine ⟨max C 0,fun x=>?_⟩
  --> x : Space  ⊢ (1 + ‖x‖) ^ n * |(cel i).indicator (fun x => 1) x| ≤ max C 0
  by_cases m:x∈cel i
  --> m : x ∈ cel i
  · have:=(le_abs_self _).trans (h x.ofLp ⟨fun k=>(m k).1,fun k=>(m k).2.le⟩)
    --> this : (1 + ‖WithLp.toLp 2 x.ofLp‖) ^ n ≤ C
    simp [m];/-> ⊢ (1 + ‖x‖) ^ n ≤ C ∨ (1 + ‖x‖) ^ n ≤ 0 -/ exact Or.inl this
  --> m : x ∉ cel i
  · simp [m]
@[fun_prop] lemma rstp (c):Rapid (stp c):=by
  have:=rind
  --> this : ∀ (i : ℕ), Rapid ((cel i).indicator fun x => 1)
  unfold stp
  --> ⊢ Rapid fun x => ∑ i ∈ range nc, c i * (cel i).indicator (fun x => 1) x
  have k (u:ℕ→Space→ℝ) (h:∀i,Rapid (u i)):Rapid fun x=>∑i∈range nc,c i*u i x:=by fun_prop
  exact k _ this
lemma stpv (g:Geo.Facts) (c) {i x} (h:i∈range nc) (m:x∈cel i):stp c x=c i:=by
  rw [stp,sum_eq_single_of_mem i h]
  --> ⊢ c i * (cel i).indicator (fun x => 1) x = c i
  · simp [m]
  --> ⊢ ∀ b ∈ range nc, b ≠ i → c b * (cel b).indicator (fun x => 1) x = 0
  · intro j k n;have:x∉cel j:=fun a=>n (uniq g k h a m)
    --> j : ℕ;  k : j ∈ range nc;  n : j ≠ i  ⊢ c j * (cel j).indicator (fun x => 1) x = 0
    simp [this]
lemma istp (c) {f:Space→ℝ} (h:∀i∈range nc,IntegrableOn f (cel i)):∫x,stp c x*f x=∑i∈range nc,c i*∫x in cel i,f x:=by
  simp only [stp,sum_mul,mul_assoc,←Set.indicator_mul_left,one_mul]
  --> ⊢ ∫ (x : Space), ∑ x_1 ∈ range nc, c x_1 * (cel x_1).indicator (fun j => f j) x = ∑ i ∈ range nc, c i * ∫ (j : Space) in cel i, f j
  rw [integral_finsetSum _ fun i k=>((h i k).integrable_indicator (mcel i)).const_mul _]
  --> ⊢ ∑ i ∈ range nc, ∫ (a : Space), c i * (cel i).indicator f a ∂volume = …
  simp only [integral_const_mul,integral_indicator (mcel _)]
lemma bstp (g:Geo.Facts) (c) (f:Space→ℝ):∫x in big,stp c x*f x=∫x,stp c x*f x:=by
  refine setIntegral_eq_integral_of_forall_compl_eq_zero fun x h=>mul_eq_zero_of_left (sum_eq_zero fun i k=>?_) _
  --> x : Space;  h : x ∉ big;  i : ℕ;  k : i ∈ range nc  ⊢ c i * (cel i).indicator (fun x => 1) x = 0
  have:x∉cel i:=fun a=>h (csub g k a)
  simp [this]
lemma sstp (g:Geo.Facts) (c d):∫x,stp c x*stp d x=∑i∈range nc,c i*d i*vol i:=by
  rw [istp c fun _ _=>(rstp d).integrable.integrableOn]
  --> ⊢ ∑ i ∈ range nc, c i * ∫ (x : Space) in cel i, stp d x = ∑ i ∈ range nc, c i * d i * vol i
  refine sum_congr rfl fun i h=>?_
  --> i : ℕ;  h : i ∈ range nc  ⊢ c i * ∫ (x : Space) in cel i, stp d x = c i * d i * vol i
  rw [setIntegral_congr_fun (mcel i) (fun x m=>stpv g d h m),setIntegral_const,vcel g h,smul_eq_mul];/-> ⊢ c i * (vol i * d i) = c i * d i * vol i -/ ring
lemma igrad {f} (h:Test f):Integrable (gradSq f):=by unfold gradSq;/-> ⊢ Integrable (fun x => ∑ k, pd (unit k) f x ^ 2) volume -/ fun_prop
end

-- Module Gr
def Gr.Facts : Prop :=
  (((0 : ℝ) < (Numerics.«ka»)) ∧ (((Numerics.«ep») < (0.49979 : ℝ)) ∧ (((0 : ℝ) < (Numerics.«dl»)) ∧ ((1 : ℝ) ≤ ((Numerics.«lam» (100000000 : ℕ)) * (Numerics.«dl»)))))) ∧
  (∀ «j» : ℕ, «j» < (18 : ℕ) → ((0 : ℝ) ≤ (Numerics.«wj» «j»))) ∧
  (∀ «s» : ℕ, «s» < (100000000 : ℕ) → ((1 : ℝ) ≤ ((Numerics.«lam» «s») * ((Numerics.«dl») + (∑ «j» ∈ Finset.range (18 : ℕ), ((Numerics.«wj» «j») * (if («s» < ((Numerics.«kj» «j») ^ (2 : ℕ))) then (Real.exp ((-(Numerics.«tj» «j»)) * (Nat.cast «s» : ℝ))) else (0 : ℝ)))))))) ∧
  True
section
open QM Numerics Finset
noncomputable def md (m:Fin 3→ℕ) (x:Space):=∏k,cosineMode (-48) 48 (m k) (x k)
lemma pars {f:Space→ℝ} (h:Rapid f):HasSum (fun m=>(∫x in big,md m x*f x)^2) (∫x in big,f x^2):=by
  have hT:MeasurePreserving (MeasurableEquiv.toLp 2 (Fin 3→ℝ)) (Measure.pi fun k=>volume.restrict (Set.Ico (-48) 48)) (volume.restrict big):=by
    rw [←Measure.restrict_pi_pi,MeasurableEquiv.coe_toLp]
    --> ⊢ MeasurePreserving (WithLp.toLp 2) ((Measure.pi fun k => volume).restrict (Set.univ.pi fun i => Set.Ico (-48) 48)) (volume.restrict big)
    simpa [Set.pi,volume_pi,big,cuboid] using (PiLp.volume_preserving_toLp (Fin 3)).restrict_preimage_emb (MeasurableEquiv.toLp 2 _).measurableEmbedding big
  have l:MemLp f 2 volume:=Decays₂.memLp (by fun_prop)
  simp only [←hT.integral_comp']
  --> ⊢ HasSum (fun m => (∫ (x : Fin 3 → ℝ), md m ((MeasurableEquiv.toLp 2 (Fin 3 → ℝ)) x) * f ((MeasurableEquiv.toLp 2 (Fin 3 → ℝ)) x) ∂Measure.pi fun k => volume.restrict (Set.Ico (-48) 48)) ^ 2) (∫ (x : Fin 3 → ℝ), f ((MeasurableEquiv.toLp 2 (Fin 3 → ℝ)) x) ^ 2 ∂Measure.pi fun k => volume.restrict (Set.Ico (-48) 48))
  exact (Modes.parseval_pi fun _=>parseval_cosineMode (by norm_num)).hasSum _ ((l.restrict big).comp_measurePreserving hT)
lemma imd (m) {f:Space→ℝ} (h:IntegrableOn f big):IntegrableOn (fun x=>md m x*f x) big:=by
  refine IntegrableOn.continuousOn_mul_of_subset (K:=WithLp.toLp 2 '' Set.Icc (fun _=> -48) (fun _=>48)) (by unfold md cosineMode;fun_prop) h (isCompact_Icc.image (by fun_prop)) measurableSet_cuboid ?_
  --> ⊢ big ⊆ WithLp.toLp 2 '' Set.Icc (fun x => -48) fun x => 48
  exact fun x m=>⟨x.ofLp,⟨fun k=>(m k).1,fun k=>(m k).2.le⟩,rfl⟩
lemma prim (k e f m) (h:en k e≤en k f):∫t in Set.Ico (en k e) (en k f),cosineMode (-48) 48 m t=sp k f m-sp k e m:=by
  rw [integral_Ico_eq_integral_Ioc,←intervalIntegral.integral_of_le h]
  --> ⊢ ∫ (x : ℝ) in en k e..en k f, cosineMode (-48) 48 m x = sp k f m - sp k e m
  by_cases z:m=0
  --> z : m = 0
  · norm_num [cosineMode,sp,z];/-> ⊢ (en k f - en k e) * (√96)⁻¹ = (en k f + 48) / √96 - (en k e + 48) / √96 -/ ring
  --> z : ¬m = 0
  simp only [sp,cosineMode,if_neg z,sub_neg_eq_add,show (48:ℝ)+48=96 by norm_num]
  --> ⊢ ∫ (x : ℝ) in en k e..en k f, √2 / √96 * Real.cos (↑m * (Real.pi / 96 * (x + 48))) = √2 / √96 * Real.sin (↑m * (Real.pi / 96 * (en k f + 48))) / (↑m * (Real.pi / 96)) - √2 / √96 * Real.sin (↑m * (Real.pi / 96 * (en k e + 48))) / (↑m * (Real.pi / 96))
  refine intervalIntegral.integral_eq_sub_of_hasDerivAt (f:=fun t=>√2/√96*Real.sin (m*(Real.pi/96*(t+48)))/(m*(Real.pi/96))) (fun t _=>?_) (Continuous.intervalIntegrable (by fun_prop) _ _)
  --> t : ℝ;  x✝ : t ∈ Set.uIcc (en k e) (en k f)
  --> ⊢ HasDerivAt (fun t => √2 / √96 * Real.sin (↑m * (Real.pi / 96 * (t + 48))) / (↑m * (Real.pi / 96))) (√2 / √96 * Real.cos (↑m * (Real.pi / 96 * (t + 48)))) t
  refine ((((((hasDerivAt_id' t).add_const 48).const_mul (Real.pi/96)).const_mul (m:ℝ)).sin.const_mul (√2/√96)).div_const _).congr_deriv ?_
  --> ⊢ √2 / √96 * (… * (↑m * (Real.pi / 96 * 1))) / (↑m * (Real.pi / 96)) = √2 / √96 * Real.cos (↑m * (Real.pi / 96 * (t + 48)))
  field_simp
noncomputable def cf (i k m:ℕ):=sp k (iv k (ci k i) 1) m-sp k (iv k (ci k i) 0) m
lemma green (g:Geo.Facts) (h:Gr.Facts) {f} (t:Test f) (c:ℕ→ℝ):
    2*(∑i∈range nc,c i*∫x in cel i,f x)-quad nc GG c≤(0.49979-ep)*(∫x in big,gradSq f x)+ka*∫x in big,f x^2:=by
  obtain ⟨⟨k0,e0,d0,top⟩,w0,fit,-⟩:=h
  --> k0 : 0 < ka;  e0 : ep < 0.49979;  d0 : 0 < dl;  top : 1 ≤ lam 100000000 * dl;  w0 : ∀ j < 18, 0 ≤ wj j
  --> fit : ∀ s < 100000000, 1 ≤ lam s * (dl + ∑ j ∈ range 18, wj j * if s < kj j ^ 2 then Real.exp (-tj j * ↑s) else 0)
  have e1:=sub_pos.2 e0
  --> e1 : 0 < 0.49979 - ep
  let a m:=∫x in big,md m x*stp c x
  let b m:=∫x in big,md m x*f x
  have fi:Integrable f:=by fun_prop
  have ae (m):a m=∑i∈range nc,c i*∏k:Fin 3,cf i k (m k):=by
    simp only [a,mul_comm (md m _)]
    --> ⊢ ∫ (x : Space) in big, stp c x * md m x = ∑ i ∈ range nc, c i * ∏ k, cf i (↑k) (m k)
    rw [bstp g,istp c fun i h=>by simpa using (imd m (f:=fun _=>1) (integrableOn_const (cfin _ _))).mono_set (csub g h)]
    --> ⊢ ∑ i ∈ range nc, c i * ∫ (x : Space) in cel i, md m x = ∑ i ∈ range nc, c i * ∏ k, cf i (↑k) (m k)
    refine sum_congr rfl fun i h=>congrArg _ ?_
    --> i : ℕ;  h : i ∈ range nc  ⊢ ∫ (x : Space) in cel i, md m x = ∏ k, cf i (↑k) (m k)
    unfold cel md;rw [integral_cuboid_prod]
    --> ⊢ ∏ k, ∫ (t : ℝ) in Set.Ico (lo i ↑k) (hi i ↑k), cosineMode (-48) 48 (m k) t = ∏ k, cf i (↑k) (m k)
    exact prod_congr rfl fun k _=>prim _ _ _ _ (bnd g h k).2.1.le
  have A:=pars (rstp c)
  --> A : HasSum (fun m => (∫ (x : Space) in big, md m x * stp c x) ^ 2) (∫ (x : Space) in big, stp c x ^ 2)
  have B:=pars (f:=f) (by fun_prop)
  --> B : HasSum (fun m => (∫ (x : Space) in big, md m x * f x) ^ 2) (∫ (x : Space) in big, f x ^ 2)
  have AB:HasSum (fun m=>2*a m*b m) (2*∑i∈range nc,c i*∫x in cel i,f x):=by
    have C:=((pars (f:=fun x=>stp c x+f x) (by fun_prop)).sub A).sub B
    --> C : HasSum (fun b => (∫ (x : Space) in big, md b x * (stp c x + f x)) ^ 2 - (∫ (x : Space) in big, md b x * stp c x) ^ 2 - (∫ (x : Space) in big, md b x * f x) ^ 2) (((∫ (x : Space) in big, (stp c x + f x) ^ 2) - ∫ (x : Space) in big, stp c x ^ 2) - ∫ (x : Space) in big, f x ^ 2)
    rw [←istp c fun _ _=>fi.integrableOn,←bstp g,←integral_const_mul]
    --> ⊢ HasSum (fun m => 2 * a m * b m) (∫ (a : Space) in big, 2 * (stp c a * f a))
    rw [←integral_sub (Integrable.restrict (by fun_prop)) (Integrable.restrict (by fun_prop)),←integral_sub (Integrable.restrict (by fun_prop)) (Integrable.restrict (by fun_prop))] at C
    --> C : HasSum … (∫ (a : Space) in big, (stp c a + f a) ^ 2 - stp c a ^ 2 - f a ^ 2)
    have e (x y:ℝ):(x+y)^2-x^2-y^2=2*(x*y):=by ring
    simp only [mul_add,integral_add (imd _ (rstp c).integrable.integrableOn) (imd _ fi.integrableOn),e] at C
    --> C : HasSum (fun b => 2 * ((∫ (a : Space) in big, md b a * stp c a) * ∫ (a : Space) in big, md b a * f a)) (∫ (a : Space) in big, 2 * (stp c a * f a))
    simpa only [mul_assoc] using C
  let S j:=Fintype.piFinset fun _:Fin 3=>range (kj j)
  let E j (m:Fin 3→ℕ):ℝ:=if m∈S j then ∏k,ej j (m k) else 0
  have Q (j):HasSum (fun m=>E j m*a m^2) (quad nc (fun i l=>∏k∈range 3,qi k (ci k i) (ci k l) j) c):=by
    have q (k i l):qi k (ci k i) (ci k l) j=∑m∈range (kj j),ej j m*cf i k m*cf l k m:=by
      simp only [qi,qe,cf,←sum_sub_distrib,←sum_add_distrib];/-> ⊢ ∑ x ∈ range (kj j), (ej j x * sp k (iv k (ci k i) 1) x * sp k (iv k (ci k l) 1) x - ej j x * sp k (iv k (ci k i) 1) x * sp k (iv k (ci k l) 0) x - ej j x * sp k (iv k (ci k i) 0) x * sp k (iv k (ci k l) 1) x + ej j x * sp k (iv k (ci k i) 0) x * sp k (iv k (ci k l) 0) x) = ∑ m ∈ range (kj j), ej j m * (sp k (iv k (ci k i) 1) m - sp k (iv k (ci k i) 0) m) * (sp k (iv k (ci k l) 1) m - sp k (iv k (ci k l) 0) m) -/ exact sum_congr rfl fun _ _=>by ring
    suffices e:quad nc (fun i l=>∏k∈range 3,qi k (ci k i) (ci k l) j) c=∑m∈S j,E j m*a m^2 by
      --> e : quad nc (fun i l => ∏ k ∈ range 3, qi k (ci k i) (ci k l) j) c = ∑ m ∈ S j, E j m * a m ^ 2
      rw [e];/-> ⊢ HasSum (fun m => E j m * a m ^ 2) (∑ m ∈ S j, E j m * a m ^ 2) -/ exact hasSum_sum_of_ne_finset_zero fun m h=>by simp [E,h]
    simp only [q,prod_range,prod_univ_sum]
    --> ⊢ quad nc (fun i l => ∑ x ∈ Fintype.piFinset fun i => range (kj j), ∏ i_1, ej j (x i_1) * cf i (↑i_1) (x i_1) * cf l (↑i_1) (x i_1)) c = ∑ m ∈ S j, E j m * a m ^ 2
    rw [quad_sum]
    --> ⊢ ∑ a ∈ …, quad nc (fun i l => ∏ i_1, ej j (a i_1) * cf i (↑i_1) (a i_1) * cf l (↑i_1) (a i_1)) c = ∑ m ∈ S j, E j m * a m ^ 2
    refine sum_congr rfl fun m h=>?_
    --> m : Fin 3 → ℕ;  h : m ∈ S j
    --> ⊢ quad nc (fun i l => ∏ i_1, ej j (m i_1) * cf i (↑i_1) (m i_1) * cf l (↑i_1) (m i_1)) c = E j m * a m ^ 2
    rw [ae,sq,sum_mul_sum]
    --> ⊢ … = E j m * ∑ i ∈ range nc, ∑ j ∈ range nc, (c i * ∏ k, cf i (↑k) (m k)) * (c j * ∏ k, cf j (↑k) (m k))
    simp only [E,if_pos h,quad,mul_sum,prod_mul_distrib]
    --> ⊢ ∑ x ∈ range nc, ∑ x_1 ∈ range nc, c x * (((∏ x, ej j (m x)) * ∏ x_2, cf x (↑x_2) (m x_2)) * ∏ x, cf x_1 (↑x) (m x)) * c x_1 = ∑ x ∈ range nc, ∑ i ∈ range nc, (∏ x, ej j (m x)) * ((c x * ∏ k, cf x (↑k) (m k)) * (c i * ∏ k, cf i (↑k) (m k)))
    exact sum_congr rfl fun _ _=>sum_congr rfl fun _ _=>by ring
  have G:=(A.mul_left dl).add (hasSum_sum (s:=range 18) fun j _=>(Q j).mul_left (wj j))
  --> G : HasSum (fun b => dl * (∫ (x : Space) in big, md b x * stp c x) ^ 2 + ∑ i ∈ range 18, wj i * (E i b * a b ^ 2)) ((dl * ∫ (x : Space) in big, stp c x ^ 2) + ∑ i ∈ range 18, wj i * quad nc (fun i_1 l => ∏ k ∈ range 3, qi k (ci k i_1) (ci k l) i) c)
  have Ge:quad nc GG c=dl*(∫x in big,stp c x^2)+∑j∈range 18,wj j*quad nc (fun i l=>∏k∈range 3,qi k (ci k i) (ci k l) j) c:=by
    unfold GG;rw [quad_add,quad_sum,quad_diagonal]
    --> ⊢ ∑ i ∈ range nc, dl * vol i * c i ^ 2 + ∑ a ∈ range 18, quad nc (fun i l => wj a * ∏ k ∈ range 3, qi k (ci k i) (ci k l) a) c = …
    simp only [quad_mul,sq,bstp g,sstp g,mul_sum]
    --> ⊢ ∑ x ∈ range nc, dl * vol x * (c x * c x) + ∑ x ∈ range 18, wj x * quad nc (fun i j => ∏ k ∈ range 3, qi k (ci k i) (ci k j) x) c = ∑ i ∈ range nc, dl * (c i * c i * vol i) + ∑ x ∈ range 18, wj x * quad nc (fun i j => ∏ k ∈ range 3, qi k (ci k i) (ci k j) x) c
    congr 1;/-> ⊢ ∑ x ∈ range nc, dl * vol x * (c x * c x) = ∑ i ∈ range nc, dl * (c i * c i * vol i) -/ exact sum_congr rfl fun _ _=>by ring
  rw [Ge,←sub_le_iff_le_add]
  --> ⊢ … - ((dl * ∫ (x : Space) in big, stp c x ^ 2) + ∑ j ∈ range 18, wj j * quad nc (fun i l => ∏ k ∈ range 3, qi k (ci k i) (ci k l) j) c) - ka * ∫ (x : Space) in big, f x ^ 2 ≤ (0.49979 - ep) * ∫ (x : Space) in big, gradSq f x
  refine hasSum_le_of_sum_le ((AB.sub G).sub (B.mul_left ka)) fun s=>?_
  --> s : Finset (Fin 3 → ℕ)
  --> ⊢ ∑ i ∈ s, (2 * a i * b i - (dl * (∫ (x : Space) in big, md i x * stp c x) ^ 2 + ∑ i_1 ∈ range 18, wj i_1 * (E i_1 i * a i ^ 2)) - ka * (∫ (x : Space) in big, md i x * f x) ^ 2) ≤ …
  refine le_trans ?_ (mul_le_mul_of_nonneg_left ((expands_cosine_box (a:=fun _=> -48) (b:=fun _=>48) (by norm_num) t).energy s) e1.le)
  --> ⊢ … ≤ (0.49979 - ep) * ∑ m ∈ s, (∑ k, (↑(m k) * Real.pi / (48 - -48)) ^ 2) * (∫ (x : Space) in cuboid (fun x => -48) fun x => 48, (∏ k, cosineMode (-48) 48 (m k) (x.ofLp k)) * f x) ^ 2
  rw [mul_sum];refine sum_le_sum fun m _=>?_
  --> m : Fin 3 → ℕ;  x✝ : m ∈ s
  --> ⊢ 2 * a m * b m - (dl * (∫ (x : Space) in big, md m x * stp c x) ^ 2 + ∑ i ∈ range 18, wj i * (E i m * a m ^ 2)) - ka * (∫ (x : Space) in big, md m x * f x) ^ 2 ≤ (0.49979 - ep) * (… * …)
  let n:ℕ:=∑k,m k^2
  have l0:0<lam n:=by unfold lam;/-> ⊢ 0 < (0.49979 - ep) * (Real.pi / 96) ^ 2 * ↑n + ka -/ positivity
  have E0 (j):0≤E j m:=by simp only [E,ej];/-> ⊢ 0 ≤ if m ∈ S j then ∏ k, Real.exp (-tj j * ↑(m k) ^ 2) else 0 -/ positivity
  have w1 (j) (h:j∈range 18):0≤wj j:=w0 j (by simpa using h)
  have F:1≤lam n*(dl+∑j∈range 18,wj j*E j m):=by
    by_cases l:n<100000000
    --> l : n < 100000000
    · refine (fit n (by simpa using l)).trans ?_
      --> ⊢ lam n * (dl + ∑ j ∈ range 18, wj j * if n < kj j ^ 2 then Real.exp (-tj j * ↑n) else 0) ≤ …
      gcongr with j hj
      --> j : ℕ;  hj : j ∈ range 18  ⊢ 0 ≤ wj j
      · exact w1 j hj
      --> j : ℕ;  hj : j ∈ range 18  ⊢ (if n < kj j ^ 2 then Real.exp (-tj j * ↑n) else 0) ≤ E j m
      split_ifs with z
      --> z : n < kj j ^ 2  ⊢ Real.exp (-tj j * ↑n) ≤ E j m
      · have:m∈S j:=Fintype.mem_piFinset.2 fun k=>mem_range.2 (lt_of_pow_lt_pow_left₀ 2 (Nat.zero_le _) ((single_le_sum (f:=fun k=>m k^2) (by simp) (mem_univ k)).trans_lt z))
        simp only [E,if_pos this,ej,←Real.exp_sum,←mul_sum,n];/-> ⊢ Real.exp (-tj j * ↑(∑ k, m k ^ 2)) ≤ Real.exp (-tj j * ∑ i, ↑(m i) ^ 2) -/ simp
      --> z : ¬n < kj j ^ 2  ⊢ 0 ≤ E j m
      · exact E0 j
    --> l : ¬n < 100000000
    · refine top.trans (mul_le_mul ?_ (le_add_of_nonneg_right (sum_nonneg fun j h=>mul_nonneg (w1 j h) (E0 j))) d0.le l0.le)
      --> ⊢ lam 100000000 ≤ lam n
      unfold lam;gcongr;/-> ⊢ 100000000 ≤ n -/ omega
  have L:lam n=(0.49979-ep)*(∑k,(m k*Real.pi/(48- -48))^2)+ka:=by
    simp only [lam,n,Fin.sum_univ_three];push_cast;/-> ⊢ (0.49979 - ep) * (Real.pi / 96) ^ 2 * (↑(m 0) ^ 2 + ↑(m 1) ^ 2 + ↑(m 2) ^ 2) + ka = (0.49979 - ep) * ((↑(m 0) * Real.pi / (48 - -48)) ^ 2 + (↑(m 1) * Real.pi / (48 - -48)) ^ 2 + (↑(m 2) * Real.pi / (48 - -48)) ^ 2) + ka -/ ring
  change 2*a m*b m-(dl*a m^2+_)-ka*b m^2≤_*(_*b m^2)
  --> ⊢ 2 * a m * b m - (dl * a m ^ 2 + …) - ka * b m ^ 2 ≤ (0.49979 - ep) * (… * b m ^ 2)
  simp only [←mul_assoc,←sum_mul]
  --> ⊢ 2 * a m * b m - (dl * a m ^ 2 + (∑ i ∈ range 18, wj i * E i m) * a m ^ 2) - ka * b m ^ 2 ≤ ((0.49979 - ep) * ∑ k, (↑(m k) * Real.pi / (48 - -48)) ^ 2) * b m ^ 2
  have:2*a m*b m≤(dl+∑j∈range 18,wj j*E j m)*a m^2+lam n*b m^2:=by
    apply le_of_mul_le_mul_left _ l0
    --> ⊢ lam n * (2 * a m * b m) ≤ lam n * ((dl + ∑ j ∈ range 18, wj j * E j m) * a m ^ 2 + lam n * b m ^ 2)
    nlinarith only [sq_nonneg (a m-lam n*b m),mul_le_mul_of_nonneg_right F (sq_nonneg (a m))]
  rw [L] at this;/-> this : 2 * a m * b m ≤ … + ((0.49979 - ep) * ∑ k, (↑(m k) * Real.pi / (48 - -48)) ^ 2 + ka) * b m ^ 2 -/ linarith only [this]
end

-- Module Cel
def Cel.Facts : Prop :=
  (∀ «a» : ℕ, «a» < (6 : ℕ) → (∀ «j» : ℕ, «j» < (3 : ℕ) → (((0 : ℝ) ≤ (Numerics.«qq» «a» «j»)) ∧ ((0 : ℝ) < (Numerics.«vv» «a» «j»))))) ∧
  (∀ «i» : ℕ, «i» < (Numerics.«nc») → (∀ «a» : ℕ, «a» < (6 : ℕ) → (∀ «k» : ℕ, «k» < (3 : ℕ) → (∀ «p» : ℕ, «p» < (76 : ℕ) → … (the rest restates the numerics in Lean)
section
open QM Numerics Finset
noncomputable def scr (w:ℝ) (x:Space):=(∑a∈range 6,∑j∈range 3,qq a j*softCoulomb (1/√(w+vv a j)) ‖x-RR a‖)-1/√(2*Real.pi*w)
noncomputable def cap (x:Space):=∑a∈range 6,ZZ a/max ‖x-RR a‖ 0.00001
lemma Z0 (a):0≤ZZ a:=by unfold ZZ;/-> ⊢ 0 ≤ if a = 0 then 7 else if a = 1 then 7 else if a = 2 then 4 else if a = 3 then 1 else if a = 4 then 1 else 1 -/ positivity
lemma santi {m r s:ℝ} (h:0≤ m) (r0:0≤r) (l:r≤ s):softCoulomb m s≤ softCoulomb m r:=by
  refine mul_le_mul_of_nonneg_left (intervalIntegral.integral_mono h (Continuous.intervalIntegrable (by fun_prop) _ _) (Continuous.intervalIntegrable (by fun_prop) _ _) fun t=>?_) (by positivity)
  simp only [neg_mul];gcongr
macro "rg":tactic=>`(tactic|first|assumption|exact mem_range.1 ‹_›|exact mem_range.2 ‹_›|simp)
def sbc (i:ℕ) (m:Fin 3→ℕ):=cuboid (fun k=>gp i k (m k)) (fun k=>gp i k (m k+1))
lemma NNe (i p r t):NN i p r t=∑a∈range 6,TT i a (ix i a 0 p+ix i a 1 r+ix i a 2 t):=by simp [NN,sum_range_succ]
lemma ptw (h:Cel.Facts) {i m x} (I:i∈range nc) (M:∀k,m k<76) (X:x∈sbc i m):
    0<NN i (m 0) (m 1) (m 2)∧sc i*NN i (m 0) (m 1) (m 2)≤PP i-mu-ka+(scr (wd i) x-cap x):=by
  obtain ⟨q,hx,hm,hT,hc,-⟩:=h
  --> q : ∀ a < 6, ∀ j < 3, 0 ≤ qq a j ∧ 0 < vv a j
  --> hx : ∀ i < nc, ∀ a < 6, ∀ k < 3, ∀ p < 76, ix i a k p ≤ mx i a k ∧ ba i a k + de i a * ↑(ix i a k p) ≤ dn i a k p ∧ dx i a k p ≤ tp i a k + de i a * ↑(ix i a k p)
  --> hm : ∀ i < nc, ∀ a < 6, mx i a 0 + mx i a 1 + mx i a 2 < 560
  --> hT : ∀ i < nc, ∀ a < 6, ∀ n < 560, 0 < TT i a n ∧ sc i * ↑(TT i a n) ≤ rv i a n
  --> hc : ∀ i < nc, 0 < wd i ∧ 0 < sc i ∧ 0 < la i ∧ ∑ a ∈ range 6, oo i a ≤ PP i - mu - ka - 1 / √(2 * Real.pi * wd i) ∧ PP i / vol i - la i ≤ DD i ∧ la i * (vol i / 438976 / sc i / 70368744177664) * ↑(HH i) ≤ 1
  have key (a) (A:a∈range 6):let n:=ix i a 0 (m 0)+ix i a 1 (m 1)+ix i a 2 (m 2)
      0<TT i a n∧sc i*TT i a n≤(∑j∈range 3,qq a j*softCoulomb (1/√(wd i+vv a j)) ‖x-RR a‖)-ZZ a/max ‖x-RR a‖ 0.00001+oo i a:=by
    intro n
    --> n : ℕ
    --> ⊢ 0 < TT i a n ∧ sc i * ↑(TT i a n) ≤ ∑ j ∈ range 3, qq a j * softCoulomb (1 / √(wd i + vv a j)) ‖x - RR a‖ - ZZ a / max ‖x - RR a‖ 1e-5 + oo i a
    have K (k:Fin 3):ix i a k (m k)≤ mx i a k∧ba i a k+de i a*ix i a k (m k)≤(x k-XX a k)^2∧(x k-XX a k)^2≤tp i a k+de i a*ix i a k (m k):=by
      have:=M k
      --> this : m k < 76
      obtain ⟨u,v,w⟩:=hx i (by rg) a (by rg) k (by simp) (m k) (by rg)
      --> u : ix i a (↑k) (m k) ≤ mx i a ↑k;  v : ba i a ↑k + de i a * ↑(ix i a (↑k) (m k)) ≤ dn i a (↑k) (m k)
      --> w : dx i a (↑k) (m k) ≤ tp i a ↑k + de i a * ↑(ix i a (↑k) (m k))
      obtain ⟨l,r⟩:=X k
      --> l : (fun k => gp i (↑k) (m k)) k ≤ x.ofLp k;  r : x.ofLp k < (fun k => gp i (↑k) (m k + 1)) k
      dsimp only at l r
      --> l : gp i (↑k) (m k) ≤ x.ofLp k;  r : x.ofLp k < gp i (↑k) (m k + 1)
      refine ⟨u,v.trans ?_,le_trans ?_ w⟩ <;> rw [←sq_abs (x k-_)]
      --> ⊢ dn i a (↑k) (m k) ≤ |x.ofLp k - XX a ↑k| ^ 2
      · exact pow_le_pow_left₀ (le_max_left _ _) (by grind only [abs,max_def]) 2
      --> ⊢ |x.ofLp k - XX a ↑k| ^ 2 ≤ dx i a (↑k) (m k)
      · exact pow_le_pow_left₀ (abs_nonneg _) (by grind only [abs,max_def]) 2
    have a0:=K 0;have a1:=K 1;have a2:=K 2
    --> a0 : ix i a (↑0) (m 0) ≤ mx i a ↑0 ∧ ba i a ↑0 + de i a * ↑(ix i a (↑0) (m 0)) ≤ (x.ofLp 0 - XX a ↑0) ^ 2 ∧ (x.ofLp 0 - XX a ↑0) ^ 2 ≤ tp i a ↑0 + de i a * ↑(ix i a (↑0) (m 0))
    --> a1 : ix i a (↑1) (m 1) ≤ mx i a ↑1 ∧ ba i a ↑1 + de i a * ↑(ix i a (↑1) (m 1)) ≤ (x.ofLp 1 - XX a ↑1) ^ 2 ∧ (x.ofLp 1 - XX a ↑1) ^ 2 ≤ tp i a ↑1 + de i a * ↑(ix i a (↑1) (m 1))
    --> a2 : ix i a (↑2) (m 2) ≤ mx i a ↑2 ∧ ba i a ↑2 + de i a * ↑(ix i a (↑2) (m 2)) ≤ (x.ofLp 2 - XX a ↑2) ^ 2 ∧ (x.ofLp 2 - XX a ↑2) ^ 2 ≤ tp i a ↑2 + de i a * ↑(ix i a (↑2) (m 2))
    have N:=nsq (x-RR a)
    --> N : ‖x - RR a‖ ^ 2 = ∑ k, (x - RR a).ofLp k ^ 2
    simp only [Fin.sum_univ_three,PiLp.sub_apply,RRk,Fin.val_zero,Fin.val_one,Fin.val_two] at a0 a1 a2 N
    --> a0 : ix i a 0 (m 0) ≤ mx i a 0 ∧ ba i a 0 + de i a * ↑(ix i a 0 (m 0)) ≤ (x.ofLp 0 - XX a 0) ^ 2 ∧ (x.ofLp 0 - XX a 0) ^ 2 ≤ tp i a 0 + de i a * ↑(ix i a 0 (m 0))
    --> a1 : ix i a 1 (m 1) ≤ mx i a 1 ∧ ba i a 1 + de i a * ↑(ix i a 1 (m 1)) ≤ (x.ofLp 1 - XX a 1) ^ 2 ∧ (x.ofLp 1 - XX a 1) ^ 2 ≤ tp i a 1 + de i a * ↑(ix i a 1 (m 1))
    --> a2 : ix i a 2 (m 2) ≤ mx i a 2 ∧ ba i a 2 + de i a * ↑(ix i a 2 (m 2)) ≤ (x.ofLp 2 - XX a 2) ^ 2 ∧ (x.ofLp 2 - XX a 2) ^ 2 ≤ tp i a 2 + de i a * ↑(ix i a 2 (m 2))
    --> N : ‖x - RR a‖ ^ 2 = (x.ofLp 0 - XX a 0) ^ 2 + (x.ofLp 1 - XX a 1) ^ 2 + (x.ofLp 2 - XX a 2) ^ 2
    have nl:n<560:=by have:=hm i (by rg) a (by rg);/-> this : mx i a 0 + mx i a 1 + mx i a 2 < 560 -/ omega
    have L:(∑k∈range 3,ba i a k)+de i a*n≤‖x-RR a‖^2:=by simp [sum_range_succ,n];/-> ⊢ ba i a 0 + ba i a 1 + ba i a 2 + de i a * (↑(ix i a 0 (m 0)) + ↑(ix i a 1 (m 1)) + ↑(ix i a 2 (m 2))) ≤ ‖x - RR a‖ ^ 2 -/ linarith [a0.2.1,a1.2.1,a2.2.1]
    have U:‖x-RR a‖^2≤(∑k∈range 3,tp i a k)+de i a*n:=by simp [sum_range_succ,n];/-> ⊢ ‖x - RR a‖ ^ 2 ≤ tp i a 0 + tp i a 1 + tp i a 2 + de i a * (↑(ix i a 0 (m 0)) + ↑(ix i a 1 (m 1)) + ↑(ix i a 2 (m 2))) -/ linarith [a0.2.2,a1.2.2,a2.2.2]
    obtain ⟨u,v⟩:=hT i (by rg) a (by rg) n (by rg)
    --> u : 0 < TT i a n;  v : sc i * ↑(TT i a n) ≤ rv i a n
    refine ⟨u,v.trans (add_le_add (sub_le_sub (sum_le_sum fun j J=>mul_le_mul_of_nonneg_left ?_ (q a (by rg) j (by rg)).1) (div_le_div_of_nonneg_left (Z0 a) (by positivity) ?_)) le_rfl)⟩
    --> j : ℕ;  J : j ∈ range 3
    --> ⊢ erf (1 / √(wd i + vv a j) * √(max (∑ k ∈ range 3, tp i a k + de i a * ↑n) 1e-10)) / √(max (∑ k ∈ range 3, tp i a k + de i a * ↑n) 1e-10) ≤ …
    · rw [←softCoulomb_eq_erf _ (by positivity)]
      --> ⊢ softCoulomb (1 / √(wd i + vv a j)) … ≤ …
      exact santi (by positivity) (norm_nonneg _) (Real.le_sqrt_of_sq_le (le_max_of_le_left U))
    --> ⊢ √(max (∑ k ∈ range 3, ba i a k + de i a * ↑n) 1e-10) ≤ max ‖x - RR a‖ 1e-5
    · refine Real.sqrt_le_iff.2 ⟨by positivity,max_le (L.trans (by gcongr;simp)) ?_⟩
      --> ⊢ 1e-10 ≤ max ‖x - RR a‖ 1e-5 ^ 2
      nlinarith only [le_max_right ‖x-RR a‖ 0.00001]
  rw [NNe]
  --> ⊢ 0 < ∑ a ∈ range 6, TT i a (ix i a 0 (m 0) + ix i a 1 (m 1) + ix i a 2 (m 2)) ∧ sc i * ↑(∑ a ∈ range 6, TT i a (ix i a 0 (m 0) + ix i a 1 (m 1) + ix i a 2 (m 2))) ≤ …
  refine ⟨sum_pos (fun a A=>(key a A).1) (by simp),?_⟩
  --> ⊢ sc i * ↑(∑ a ∈ range 6, TT i a (ix i a 0 (m 0) + ix i a 1 (m 1) + ix i a 2 (m 2))) ≤ PP i - mu - ka + (scr (wd i) x - cap x)
  have:=sum_le_sum fun a A=>(key a A).2
  --> this : ∑ i_1 ∈ range 6, sc i * ↑(TT i i_1 (ix i i_1 0 (m 0) + ix i i_1 1 (m 1) + ix i i_1 2 (m 2))) ≤ ∑ i_1 ∈ range 6, (∑ j ∈ range 3, qq i_1 j * softCoulomb (1 / √(wd i + vv i_1 j)) ‖x - RR i_1‖ - ZZ i_1 / max ‖x - RR i_1‖ 1e-5 + oo i i_1)
  rw [sum_add_distrib,sum_sub_distrib,←mul_sum] at this
  --> this : sc i * ∑ i_1 ∈ range 6, … ≤ ∑ x_1 ∈ range 6, ∑ j ∈ range 3, qq x_1 j * softCoulomb (1 / √(wd i + vv x_1 j)) ‖x - RR x_1‖ - ∑ x_1 ∈ range 6, ZZ x_1 / max ‖x - RR x_1‖ 1e-5 + ∑ x ∈ range 6, oo i x
  simp only [NN,scr,cap,Nat.cast_sum];/-> ⊢ sc i * ∑ x ∈ range 6, ↑(TT i x (ix i x 0 (m 0) + ix i x 1 (m 1) + ix i x 2 (m 2))) ≤ PP i - mu - ka + (∑ a ∈ range 6, ∑ j ∈ range 3, qq a j * softCoulomb (1 / √(wd i + vv a j)) ‖x - RR a‖ - 1 / √(2 * Real.pi * wd i) - ∑ a ∈ range 6, ZZ a / max ‖x - RR a‖ 1e-5) -/ linarith [(hc i (by rg)).2.2.2.1]
lemma sum3 (s:Finset ℕ) (f:ℕ→ℕ→ℕ→ℕ):∑m∈Fintype.piFinset (fun _:Fin 3=>s),f (m 0) (m 1) (m 2)=∑a∈s,∑b∈s,∑c∈s,f a b c:=by
  simp only [←sum_product']
  --> ⊢ ∑ m ∈ Fintype.piFinset fun x => s, f (m 0) (m 1) (m 2) = ∑ x ∈ s ×ˢ s ×ˢ s, f x.1 x.2.1 x.2.2
  refine sum_nbij' (fun m=>(m 0,m 1,m 2)) (fun p=>![p.1,p.2.1,p.2.2]) ?_ ?_ ?_ ?_ ?_
  --> ⊢ ∀ a ∈ Fintype.piFinset fun x => s, (a 0, a 1, a 2) ∈ s ×ˢ s ×ˢ s
  · simp +contextual
  --> ⊢ ∀ a ∈ s ×ˢ s ×ˢ s, ![a.1, a.2.1, a.2.2] ∈ Fintype.piFinset fun x => s
  · simp +contextual [Fin.forall_fin_succ]
  --> ⊢ ∀ a ∈ Fintype.piFinset fun x => s, ![(a 0, a 1, a 2).1, (a 0, a 1, a 2).2.1, (a 0, a 1, a 2).2.2] = a
  · intro m _;ext k;/-> m : Fin 3 → ℕ;  a✝ : m ∈ Fintype.piFinset fun x => s;  k : Fin (Nat.succ 2)  ⊢ ![(m 0, m 1, m 2).1, (m 0, m 1, m 2).2.1, (m 0, m 1, m 2).2.2] k = m k -/ fin_cases k <;> rfl
  --> ⊢ ∀ a ∈ s ×ˢ s ×ˢ s, (![a.1, a.2.1, a.2.2] 0, ![a.1, a.2.1, a.2.2] 1, ![a.1, a.2.1, a.2.2] 2) = a
  · simp
  --> ⊢ ∀ a ∈ Fintype.piFinset fun x => s, f (a 0) (a 1) (a 2) = f (a 0, a 1, a 2).1 (a 0, a 1, a 2).2.1 (a 0, a 1, a 2).2.2
  · simp
lemma poin (g:Geo.Facts) (h:Cel.Facts) {i f} (I:i∈range nc) (t:Test f):PP i*(∫x in cel i,f x^2)-PP i/vol i*(∫x in cel i,f x)^2≤ep*∫x in cel i,gradSq f x:=by
  obtain ⟨e,p⟩:=h.2.2.2.2.2.1
  --> e : 0 < ep;  p : ∀ i < nc, ∀ k < 3, PP i / ep ≤ (Real.pi / (hi i k - lo i k)) ^ 2
  have d (k:Fin 3):=sub_pos.2 (bnd g I k).2.1
  --> d : ∀ (k : Fin 3), 0 < hi i ↑k - lo i ↑k
  have:=(expands_cosine_box (fun k=>(bnd g I k).2.1) t).le (E:=PP i/ep) {0} (by
    --> ⊢ ∀ m ∉ {0}, PP i / ep ≤ ∑ k, (↑(m k) * Real.pi / (hi i ↑k - lo i ↑k)) ^ 2
    intro m M
    --> m : Fin 3 → ℕ;  M : m ∉ {0}
    obtain ⟨k,K⟩:=Function.ne_iff.1 (notMem_singleton.1 M)
    --> k : Fin 3;  K : m k ≠ 0 k
    refine (p i (by rg) k (by simp)).trans (le_trans ?_ (single_le_sum (fun _ _=>sq_nonneg _) (mem_univ k)))
    --> ⊢ (Real.pi / (hi i ↑k - lo i ↑k)) ^ 2 ≤ (↑(m k) * Real.pi / (hi i ↑k - lo i ↑k)) ^ 2
    have:=d k
    --> this : 0 < hi i ↑k - lo i ↑k
    gcongr
    --> ⊢ Real.pi ≤ ↑(m k) * Real.pi
    exact le_mul_of_one_le_left Real.pi_pos.le (Nat.one_le_cast.2 (Nat.pos_of_ne_zero K)))
  --> this : (PP i / ep * ∫ (x : Space) in cuboid (fun k => lo i ↑k) fun k => hi i ↑k, f x ^ 2) - ∑ m ∈ {0}, (PP i / ep - ∑ k, (↑(m k) * Real.pi / (hi i ↑k - lo i ↑k)) ^ 2) * (∫ (x : Space) in cuboid (fun k => lo i ↑k) fun k => hi i ↑k, (∏ k, cosineMode (lo i ↑k) (hi i ↑k) (m k) (x.ofLp k)) * f x) ^ 2 ≤ ∫ (x : Space) in cuboid (fun k => lo i ↑k) fun k => hi i ↑k, gradSq f x
  have v:(∏k:Fin 3,1/√(hi i k-lo i k))^2=1/vol i:=by
    rw [←prod_pow];/-> ⊢ ∏ x, (1 / √(hi i ↑x - lo i ↑x)) ^ 2 = 1 / vol i -/ simp [Real.sq_sqrt (d _).le,vol,prod_range]
  simp only [sum_singleton,cosineMode,Pi.zero_apply,Nat.cast_zero,zero_mul,Real.cos_zero,mul_one,if_true,integral_const_mul,mul_pow,v,zero_div,zero_pow two_ne_zero,sum_const_zero,sub_zero] at this
  --> this : … - PP i / ep * (1 / vol i * (∫ (a : Space) in …, f a) ^ 2) ≤ …
  refine le_trans (le_of_eq ?_) (mul_le_mul_of_nonneg_left this e.le)
  --> ⊢ … = ep * ((PP i / ep * ∫ (x : Space) in cuboid (fun k => lo i ↑k) fun k => hi i ↑k, f x ^ 2) - PP i / ep * (1 / vol i * (∫ (a : Space) in cuboid (fun k => lo i ↑k) fun k => hi i ↑k, f a) ^ 2))
  unfold cel;/-> ⊢ (PP i * …) - PP i / vol i * (∫ (x : Space) in …, f x) ^ 2 = ep * ((PP i / ep * ∫ (x : Space) in cuboid (fun k => lo i ↑k) fun k => hi i ↑k, f x ^ 2) - PP i / ep * (1 / vol i * (∫ (a : Space) in cuboid (fun k => lo i ↑k) fun k => hi i ↑k, f a) ^ 2)) -/ field_simp
lemma cellb (g:Geo.Facts) (h:Cel.Facts) {i f} (I:i∈range nc) (t:Test f) {v:Space→ℝ} (vi:Integrable fun x=>v x*f x^2) (ve:∀x∈cel i,scr (wd i) x-cap x=v x):
    (mu+ka)*(∫x in cel i,f x^2)≤ep*(∫x in cel i,gradSq f x)+(∫x in cel i,v x*f x^2)+DD i*(∫x in cel i,f x)^2:=by
  obtain ⟨-,s0,l0,-,D,H⟩:=h.2.2.2.2.1 i (by rg)
  --> s0 : 0 < sc i;  l0 : 0 < la i;  D : PP i / vol i - la i ≤ DD i
  --> H : la i * (vol i / 438976 / sc i / 70368744177664) * ↑(HH i) ≤ 1
  have P:=poin g h I t
  --> P : (PP i * ∫ (x : Space) in cel i, f x ^ 2) - PP i / vol i * (∫ (x : Space) in cel i, f x) ^ 2 ≤ ep * ∫ (x : Space) in cel i, gradSq f x
  set b:=∫x in cel i,f x with hb
  --> ⊢ … ≤ … + DD i * b ^ 2
  have f1:Integrable f:=by fun_prop
  have f2:Integrable fun x=>f x^2:=by fun_prop
  let F x:=2*(la i*b)*f x-(PP i-mu-ka)*f x^2-v x*f x^2
  have Fi:Integrable F:=((f1.const_mul _).sub (f2.const_mul _)).sub vi
  have mo (k:Fin 3) (p):gp i k p≤gp i k (p+1):=by simp only [gp];push_cast;/-> ⊢ lo i ↑k + ↑p * ((hi i ↑k - lo i ↑k) / 76) ≤ lo i ↑k + (↑p + 1) * ((hi i ↑k - lo i ↑k) / 76) -/ linarith [(bnd g I k).2.1]
  have G:=integral_cuboid_grid (fun k=>gp i k) (fun _=>76) (fun k p _=>mo k p) Fi
  --> G : ∫ (x : Space) in cuboid (fun k => gp i (↑k) 0) fun k => gp i (↑k) 76, F x = ∑ m ∈ Fintype.piFinset fun k => range 76, ∫ (x : Space) in cuboid (fun k => gp i (↑k) (m k)) fun k => gp i (↑k) (m k + 1), F x
  have g0 (k):gp i k 0=lo i k:=by simp [gp]
  have g1 (k):gp i k 76=hi i k:=by simp only [gp];push_cast;/-> ⊢ lo i k + 76 * ((hi i k - lo i k) / 76) = hi i k -/ ring
  simp only [g0,g1] at G
  --> G : ∫ (x : Space) in cuboid (fun k => lo i ↑k) fun k => hi i ↑k, F x = …
  have B:∫x in cel i,F x≤(la i*b)^2*(vol i/438976/sc i/70368744177664)*HH i:=by
    rw [cel,G,HH,←sum3,Nat.cast_sum,mul_sum]
    --> ⊢ ∑ m ∈ Fintype.piFinset fun k => range 76, ∫ (x : Space) in cuboid (fun k => gp i (↑k) (m k)) fun k => gp i (↑k) (m k + 1), F x ≤ ∑ i_1 ∈ Fintype.piFinset fun x => range 76, … * ↑(70368744177664 / NN i (i_1 0) (i_1 1) (i_1 2) + 1)
    refine sum_le_sum fun m M=>?_
    --> m : Fin 3 → ℕ;  M : m ∈ Fintype.piFinset fun k => range 76
    --> ⊢ … ≤ … * ↑(70368744177664 / NN i (m 0) (m 1) (m 2) + 1)
    have pt:=fun x=>ptw (x:=x) h I fun k=>mem_range.1 (Fintype.mem_piFinset.1 M k)
    --> pt : ∀ x ∈ sbc i m, 0 < NN i (m 0) (m 1) (m 2) ∧ sc i * ↑(NN i (m 0) (m 1) (m 2)) ≤ PP i - mu - ka + (scr (wd i) x - cap x)
    generalize NN i (m 0) (m 1) (m 2)=n at pt
    --> n : ℕ;  pt : ∀ x ∈ sbc i m, 0 < n ∧ sc i * ↑n ≤ PP i - mu - ka + (scr (wd i) x - cap x)
    --> ⊢ … ≤ … * ↑(70368744177664 / n + 1)
    refine (setIntegral_mono_on (g:=fun _=>(la i*b)^2/sc i*((70368744177664/n+1:ℕ)/70368744177664)) Fi.integrableOn (integrableOn_const (cfin _ _)) measurableSet_cuboid fun x X=>?_).trans (le_of_eq ?_)
    --> x : Space;  X : x ∈ cuboid (fun k => gp i (↑k) (m k)) fun k => gp i (↑k) (m k + 1)
    --> ⊢ F x ≤ (la i * b) ^ 2 / sc i * (↑(70368744177664 / n + 1) / 70368744177664)
    · obtain ⟨n0,w⟩:=pt x X
      --> n0 : 0 < n;  w : sc i * ↑n ≤ PP i - mu - ka + (scr (wd i) x - cap x)
      have u:1/(n:ℝ)≤(70368744177664/n+1:ℕ)/70368744177664:=by
        rw [div_le_div_iff₀ (by positivity) (by norm_num),one_mul,mul_comm];/-> ⊢ 70368744177664 ≤ ↑n * ↑(70368744177664 / n + 1) -/ exact_mod_cast (Nat.lt_mul_div_succ 70368744177664 n0).le
      refine le_trans ?_ (mul_le_mul_of_nonneg_left u (by positivity))
      --> ⊢ F x ≤ (la i * b) ^ 2 / sc i * (1 / ↑n)
      have z:0<sc i*n:=by positivity
      rw [div_mul_div_comm,le_div_iff₀ z];rw [ve x ?_] at w
      --> w : sc i * ↑n ≤ PP i - mu - ka + v x  ⊢ F x * (sc i * ↑n) ≤ (la i * b) ^ 2 * 1
      · simp only [F];/-> ⊢ (2 * (la i * b) * f x - (PP i - mu - ka) * f x ^ 2 - v x * f x ^ 2) * (sc i * ↑n) ≤ (la i * b) ^ 2 * 1 -/ nlinarith only [sq_nonneg (la i*b-sc i*n*f x),mul_le_mul_of_nonneg_right w (mul_nonneg z.le (sq_nonneg (f x)))]
      --> ⊢ x ∈ cel i
      · intro k
        --> k : Fin 3  ⊢ x.ofLp k ∈ Set.Ico ((fun k => lo i ↑k) k) ((fun k => hi i ↑k) k)
        have o:=monotone_nat_of_le_succ (mo k)
        --> o : Monotone (gp i ↑k)
        exact ⟨(g0 k).ge.trans ((o (Nat.zero_le _)).trans (X k).1),(X k).2.trans_le ((o (mem_range.1 (Fintype.mem_piFinset.1 M k))).trans (g1 k).le)⟩
    --> ⊢ ∫ (x : Space) in …, (la i * b) ^ 2 / sc i * (↑(70368744177664 / n + 1) / 70368744177664) = …
    · rw [setIntegral_const,creal fun k=>mo k _]
      --> ⊢ (∏ k, (gp i (↑k) (m k + 1) - gp i (↑k) (m k))) • ((la i * b) ^ 2 / sc i * …) = …
      have e (k p):gp i k (p+1)-gp i k p=(hi i k-lo i k)/76:=by simp only [gp];push_cast;/-> ⊢ lo i k + (↑p + 1) * ((hi i k - lo i k) / 76) - (lo i k + ↑p * ((hi i k - lo i k) / 76)) = (hi i k - lo i k) / 76 -/ ring
      simp only [e,vol,prod_range,Fin.prod_univ_three,smul_eq_mul];/-> ⊢ (hi i ↑0 - lo i ↑0) / 76 * ((hi i ↑1 - lo i ↑1) / 76) * ((hi i ↑2 - lo i ↑2) / 76) * … = (la i * b) ^ 2 * ((hi i ↑0 - lo i ↑0) * (hi i ↑1 - lo i ↑1) * (hi i ↑2 - lo i ↑2) / 438976 / sc i / 70368744177664) * ↑(70368744177664 / n + 1) -/ ring
  simp only [F] at B
  --> B : ∫ (x : Space) in cel i, 2 * (la i * b) * f x - (PP i - mu - ka) * f x ^ 2 - v x * f x ^ 2 ≤ …
  rw [integral_sub (Integrable.restrict (by fun_prop)) vi.restrict,integral_sub (f1.const_mul _).restrict (f2.const_mul _).restrict,integral_const_mul,integral_const_mul,←hb] at B
  --> B : (2 * (la i * b) * b - (PP i - mu - ka) * ∫ (a : Space) in cel i, f a ^ 2) - ∫ (a : Space) in cel i, v a * f a ^ 2 ≤ …
  linarith only [B,P,mul_le_mul_of_nonneg_right D (sq_nonneg b),mul_le_mul_of_nonneg_right H (mul_nonneg l0.le (sq_nonneg b))]
end

-- Module Low
def Low.Facts : Prop :=
  (((Numerics.«mu») ≤ (-(0.501 : ℝ))) ∧ (((0 : ℝ) ≤ (Numerics.«cut»)) ∧ (∀ «a» : ℕ, «a» < (Numerics.«nz») → ((0 : ℝ) ≤ (Numerics.«pw» «a»))))) ∧
  (Numerics.psd (Numerics.«nz») fun «a» «b» : ℕ => ((if («a» = «b») then ((1 : ℝ)) else (0 : ℝ)) - (Numerics.«zg» «a» «b»))) ∧
  (Numerics.psd (Numerics.«nc») fun «i» «j» : ℕ => ((((if («i» = «j») then (Numerics.«DD» «i») else (0 : ℝ)) - (((Numerics.«DD» «i») * (Numerics.«GG» «i» «j»)) * (Numerics.«DD» «j»))) + (∑ «a» ∈ Finset.range (Numerics.«ny»), ((Numerics.«WW» «i» «a») * (Numerics.«yy» «a» «j»)))) + (∑ «a» ∈ Finset.range (Numerics.«nz»), ((Numerics.«pw» «a») * ((Numerics.«zz» «a» «i») * (Numerics.«zz» «a» «j»)))))) ∧
  True
section
open QM Numerics Finset
open Matrix in
lemma malg {n m:ℕ} (G:Matrix (Fin n) (Fin n) ℝ) (X Y:Matrix (Fin n) (Fin m) ℝ) (D:Matrix (Fin n) (Fin n) ℝ) (d:Dᵀ=D) (b:Fin n→ℝ):
    2*(((D+X*Yᵀ)*ᵥb)⬝ᵥb)-((D+X*Yᵀ)*ᵥb)⬝ᵥ(G*ᵥ((D+X*Yᵀ)*ᵥb))=b⬝ᵥ((D+(D-D*G*D+(X+X-D*(G*X)-D*(Xᵀ*G)ᵀ-Y*(Xᵀ*(G*X)))*Yᵀ))*ᵥb):=by
  have e (A:Matrix (Fin n) (Fin n) ℝ) (u):(A*ᵥb)⬝ᵥu=b⬝ᵥ(Aᵀ*ᵥu):=by rw [dotProduct_mulVec,vecMul_transpose]
  have s:=e (Y*Xᵀ*G*D) b
  --> s : (Y * Xᵀ * G * D) *ᵥ b ⬝ᵥ b = b ⬝ᵥ (Y * Xᵀ * G * D)ᵀ *ᵥ b
  have s2:=e (X*Yᵀ) b
  --> s2 : (X * Yᵀ) *ᵥ b ⬝ᵥ b = b ⬝ᵥ (X * Yᵀ)ᵀ *ᵥ b
  rw [dotProduct_comm] at s s2
  --> s : b ⬝ᵥ (Y * Xᵀ * G * D) *ᵥ b = b ⬝ᵥ (Y * Xᵀ * G * D)ᵀ *ᵥ b
  --> s2 : b ⬝ᵥ (X * Yᵀ) *ᵥ b = b ⬝ᵥ (X * Yᵀ)ᵀ *ᵥ b
  rw [e,e]
  --> ⊢ 2 * b ⬝ᵥ (D + X * Yᵀ)ᵀ *ᵥ b - b ⬝ᵥ (D + X * Yᵀ)ᵀ *ᵥ G *ᵥ (D + X * Yᵀ) *ᵥ b = …
  simp only [mulVec_mulVec,transpose_add,transpose_mul,transpose_transpose,d,Matrix.add_mul,Matrix.mul_add,Matrix.sub_mul,Matrix.mul_assoc] at s s2 ⊢
  --> s : b ⬝ᵥ (Y * (Xᵀ * (G * D))) *ᵥ b = b ⬝ᵥ (D * (Gᵀ * (X * Yᵀ))) *ᵥ b
  --> s2 : b ⬝ᵥ (X * Yᵀ) *ᵥ b = b ⬝ᵥ (Y * Xᵀ) *ᵥ b
  --> ⊢ 2 * b ⬝ᵥ (D + Y * Xᵀ) *ᵥ b - b ⬝ᵥ (D * (G * D) + Y * (Xᵀ * (G * D)) + (D * (G * (X * Yᵀ)) + Y * (Xᵀ * (G * (X * Yᵀ))))) *ᵥ b = b ⬝ᵥ (D + (D - D * (G * D) + (X * Yᵀ + X * Yᵀ - D * (G * (X * Yᵀ)) - D * (Gᵀ * (X * Yᵀ)) - Y * (Xᵀ * (G * (X * Yᵀ)))))) *ᵥ b
  simp only [add_mulVec,sub_mulVec,dotProduct_add,dotProduct_sub];/-> ⊢ 2 * (b ⬝ᵥ D *ᵥ b + b ⬝ᵥ (Y * Xᵀ) *ᵥ b) - (b ⬝ᵥ (D * (G * D)) *ᵥ b + b ⬝ᵥ (Y * (Xᵀ * (G * D))) *ᵥ b + (b ⬝ᵥ (D * (G * (X * Yᵀ))) *ᵥ b + b ⬝ᵥ (Y * (Xᵀ * (G * (X * Yᵀ)))) *ᵥ b)) = b ⬝ᵥ D *ᵥ b + (b ⬝ᵥ D *ᵥ b - b ⬝ᵥ (D * (G * D)) *ᵥ b + (b ⬝ᵥ (X * Yᵀ) *ᵥ b + b ⬝ᵥ (X * Yᵀ) *ᵥ b - b ⬝ᵥ (D * (G * (X * Yᵀ))) *ᵥ b - b ⬝ᵥ (D * (Gᵀ * (X * Yᵀ))) *ᵥ b - b ⬝ᵥ (Y * (Xᵀ * (G * (X * Yᵀ)))) *ᵥ b)) -/ linarith
lemma exc (b:ℕ→ℝ):∃c:ℕ→ℝ,2*(∑i∈range nc,c i*b i)-quad nc GG c=quad nc (fun i j=>(if i=j then DD i else 0)+((if i=j then DD i else 0)-DD i*GG i j*DD j+∑a∈range ny,WW i a*yy a j)) b:=by
  have h:=malg (n:=nc) (m:=ny) (.of fun i j=>GG i j) (.of fun i a=>xx a i) (.of fun i a=>yy a i) (.diagonal fun i=>DD i) (by simp) (fun i=>b i)
  generalize Matrix.mulVec (m:=Fin nc) _ (fun i:Fin nc=>b i)=c at h
  --> c : Fin nc → ℝ
  refine ⟨fun i=>if h:i<nc then c ⟨i,h⟩ else 0,Eq.trans ?_ (h.trans ?_)⟩
  --> ⊢ (2 * ∑ i ∈ range nc, (fun i => if h : i < nc then c ⟨i, h⟩ else 0) i * b i - quad nc GG fun i => if h : i < nc then c ⟨i, h⟩ else 0) = (2 * c ⬝ᵥ fun i => b ↑i) - c ⬝ᵥ (Matrix.of fun i j => GG ↑i ↑j).mulVec c
  · simp [quad,sum_range,dotProduct,Matrix.mulVec,mul_sum,mul_assoc]
  · have e (A:Matrix (Fin nc) (Fin nc) ℝ) (B:ℕ→ℕ→ℝ) (h:∀i j,A i j=B i j):dotProduct (fun i:Fin nc=>b i) (A.mulVec fun i=>b i)=quad nc B b:=by
      simp [quad,sum_range,dotProduct,Matrix.mulVec,mul_sum,mul_assoc,h]
    refine e _ _ fun i j=>?_
    --> i j : Fin nc  ⊢ (long)
    simp only [Matrix.add_apply,Matrix.sub_apply,Matrix.mul_diagonal,Matrix.diagonal_mul]
    rw [Matrix.mul_apply]
    simp only [Matrix.add_apply,Matrix.sub_apply,Matrix.diagonal_mul]
    simp [Matrix.mul_apply,Matrix.diagonal_apply,WW,gy,yg,ygy,sum_range,two_mul,Fin.val_inj]
noncomputable def ef (x:Space):=scr 1000000 x+∑i∈range nc,(cel i).indicator (fun x=>scr (wd i) x-scr 1000000 x) x
@[fun_prop] lemma sscr (w):Slow (scr w):=by unfold scr;/-> ⊢ Slow fun x => ∑ a ∈ range 6, ∑ j ∈ range 3, qq a j * softCoulomb (1 / √(w + vv a j)) ‖x - RR a‖ - 1 / √(2 * Real.pi * w) -/ fun_prop
@[fun_prop] lemma sef:Slow ef:=by
  have k (u:ℕ→Space→ℝ) (h:∀i,Slow (u i)):Slow fun x=>scr 1000000 x+∑i∈range nc,u i x:=by fun_prop
  exact k _ fun i=>Slow.indicator (by fun_prop) (mcel i)
lemma efi (g:Geo.Facts) {i x} (h:i∈range nc) (m:x∈cel i):ef x=scr (wd i) x:=by
  rw [ef,sum_eq_single_of_mem i h]
  --> ⊢ scr 1000000 x + (cel i).indicator (fun x => scr (wd i) x - scr 1000000 x) x = scr (wd i) x
  · simp [m]
  --> ⊢ ∀ b ∈ range nc, b ≠ i → (cel b).indicator (fun x => scr (wd b) x - scr 1000000 x) x = 0
  · intro j k n;/-> j : ℕ;  k : j ∈ range nc;  n : j ≠ i  ⊢ (cel j).indicator (fun x => scr (wd j) x - scr 1000000 x) x = 0 -/ exact Set.indicator_of_notMem (fun a=>n (uniq g k h a m)) _
lemma efo {x} (h:∀i∈range nc,x∉cel i):ef x=scr 1000000 x:=by
  rw [ef,sum_eq_zero fun i I=>Set.indicator_of_notMem (h i I) _,add_zero]
lemma Zs:∑a∈range 6,ZZ a=21:=by norm_num [sum_range_succ,ZZ]
lemma caple {x} {r:ℝ} (p:0<r) (h:∀a,r≤ max ‖x-RR a‖ 0.00001):cap x≤21/r:=by
  rw [←Zs,sum_div];/-> ⊢ cap x ≤ ∑ i ∈ range 6, ZZ i / r -/ exact sum_le_sum fun a _=>div_le_div_of_nonneg_left (Z0 a) p (h a)
@[fun_prop] lemma scap:Slow cap:=by
  refine ⟨by unfold cap;fun_prop,21/0.00001,0,fun x=>?_⟩
  --> x : Space  ⊢ |cap x| ≤ 21 / 1e-5 * (1 + ‖x‖) ^ 0
  have:0≤cap x:=sum_nonneg fun a _=>div_nonneg (Z0 a) (by positivity)
  rw [abs_of_nonneg this,pow_zero,mul_one];/-> ⊢ cap x ≤ 21 / 1e-5 -/ exact caple (by norm_num) fun _=>le_max_right _ _
lemma outer (g:Geo.Facts) (h:Cel.Facts) {x} (X:x∉big): -0.501≤ef x-cap x:=by
  rw [efo fun i I m=>X (csub g I m),scr]
  --> ⊢ -0.501 ≤ ∑ a ∈ range 6, ∑ j ∈ range 3, qq a j * softCoulomb (1 / √(1000000 + vv a j)) ‖x - RR a‖ - 1 / √(2 * Real.pi * 1000000) - cap x
  have c:=caple (x:=x) (r:=42) (by norm_num) fun a=>le_max_of_le_left (by
    --> a : ℕ  ⊢ 42 ≤ ‖x - RR a‖
    by_contra! n;refine X fun k=>?_
    --> n : ‖x - RR a‖ < 42;  k : Fin 3  ⊢ x.ofLp k ∈ Set.Ico ((fun x => -48) k) ((fun x => 48) k)
    have u:=abs_lt.1 ((PiLp.norm_apply_le (x-RR a) k).trans_lt n)
    --> u : -42 < (x - RR a).ofLp k ∧ (x - RR a).ofLp k < 42
    simp only [PiLp.sub_apply,RRk] at u
    --> u : -42 < x.ofLp k - XX a ↑k ∧ x.ofLp k - XX a ↑k < 42
    have v: -6≤XX a k∧XX a k≤6:=by unfold XX;split_ifs <;> norm_num
    constructor <;> dsimp only <;> linarith [u.1,u.2,v.1,v.2])
  --> c : cap x ≤ 21 / 42
  have p:0≤∑a∈range 6,∑j∈range 3,qq a j*softCoulomb (1/√(1000000+vv a j)) ‖x-RR a‖:=sum_nonneg fun a A=>sum_nonneg fun j J=>mul_nonneg (h.1 a (by rg) j (by rg)).1 (softCoulomb_nonneg (by positivity) _)
  have:1/√(2*Real.pi*1000000)≤1/1000:=one_div_le_one_div_of_le (by norm_num) (Real.le_sqrt_of_sq_le (by linarith [Real.pi_gt_three]))
  linarith
noncomputable def pot (x:Space):=ef x-∑a∈range 6,ZZ a/‖x-RR a‖
@[fun_prop] lemma wpot:Weight pot:=by unfold pot;/-> ⊢ Weight fun x => ef x - ∑ a ∈ range 6, ZZ a / ‖x - RR a‖ -/ fun_prop
lemma uncap {f} (t:Test f):∫x,(ef x-cap x)*f x^2≤(∫x,pot x*f x^2)+0.00021*∫x,gradSq f x:=by
  have p (r:ℝ) (h:0≤r):1/r≤1/max r 0.00001+0.0000025*(1/r^2):=by
    rcases h.eq_or_lt with rfl|h
    --> h : 0 ≤ 0  ⊢ 1 / 0 ≤ 1 / max 0 1e-5 + 25e-7 * (1 / 0 ^ 2)
    · norm_num
    --> h : 0 < r
    rcases le_total r 0.00001 with l|l
    --> l : r ≤ 1e-5
    · rw [max_eq_right l,←one_div_pow];/-> ⊢ 1 / r ≤ 1 / 1e-5 + 25e-7 * (1 / r) ^ 2 -/ nlinarith [sq_nonneg (1/r-200000)]
    --> l : 1e-5 ≤ r
    · rw [max_eq_left l];/-> ⊢ 1 / r ≤ 1 / r + 25e-7 * (1 / r ^ 2) -/ exact le_add_of_nonneg_right (by positivity)
  have I (a):Integrable fun x=>ZZ a*0.0000025*(1/‖x-RR a‖^2*f x^2):=by
    obtain ⟨_,_⟩:=Hardy.weight (RR a);/-> left✝ : Weight fun x => 1 / ‖x - RR a‖;  right✝ : Weight fun x => 1 / ‖x - RR a‖ ^ 2 -/ fun_prop
  have J:=integrable_finsetSum (range 6) fun a _=>I a
  --> J : Integrable (fun a => ∑ i ∈ range 6, ZZ i * 25e-7 * (1 / ‖a - RR i‖ ^ 2 * f a ^ 2)) volume
  have K:Integrable fun x=>pot x*f x^2:=by fun_prop
  refine (integral_mono (by fun_prop) (K.add J) fun x=>?_).trans ?_
  --> x : Space
  --> ⊢ (ef x - cap x) * f x ^ 2 ≤ ((fun x => pot x * f x ^ 2) + fun a => ∑ i ∈ range 6, ZZ i * 25e-7 * (1 / ‖a - RR i‖ ^ 2 * f a ^ 2)) x
  · have:=mul_le_mul_of_nonneg_right (sum_le_sum (s:=range 6) fun a _=>mul_le_mul_of_nonneg_left (p _ (norm_nonneg (x-RR a))) (Z0 a)) (sq_nonneg (f x))
    --> this : (∑ i ∈ range 6, ZZ i * (1 / ‖x - RR i‖)) * f x ^ 2 ≤ (∑ i ∈ range 6, ZZ i * (1 / max ‖x - RR i‖ 1e-5 + 25e-7 * (1 / ‖x - RR i‖ ^ 2))) * f x ^ 2
    simp only [Pi.add_apply,pot,cap,sum_range_succ,sum_range_zero,div_eq_mul_inv] at this ⊢;linarith only [this]
  --> ⊢ ∫ (x : Space), ((fun x => pot x * f x ^ 2) + fun a => ∑ i ∈ range 6, ZZ i * 25e-7 * (1 / ‖a - RR i‖ ^ 2 * f a ^ 2)) x ≤ …
  · rw [integral_add' K J,integral_finsetSum _ fun a _=>I a]
    --> ⊢ (∫ (a : Space), pot a * f a ^ 2) + ∑ i ∈ range 6, ∫ (a : Space), … ≤ …
    simp only [integral_const_mul]
    --> ⊢ (∫ (a : Space), pot a * f a ^ 2) + ∑ x ∈ range 6, ZZ x * 25e-7 * ∫ (a : Space), 1 / ‖a - RR x‖ ^ 2 * f a ^ 2 ≤ (∫ (a : Space), pot a * f a ^ 2) + 21e-5 * ∫ (x : Space), gradSq f x
    have:=sum_le_sum (s:=range 6) fun a _=>mul_le_mul_of_nonneg_left (hardy t (RR a)) (mul_nonneg (Z0 a) (by norm_num:(0:ℝ)≤0.0000025))
    --> this : ∑ i ∈ range 6, ZZ i * 25e-7 * ∫ (x : Space), 1 / ‖x - RR i‖ ^ 2 * f x ^ 2 ≤ ∑ i ∈ range 6, ZZ i * 25e-7 * (4 * ∫ (x : Space), gradSq f x)
    simp only [←sum_mul,Zs] at this;/-> this : … ≤ 21 * 25e-7 * (4 * ∫ (x : Space), gradSq f x) -/ linarith
lemma oneb (g:Geo.Facts) (r:Gr.Facts) (h:Cel.Facts) (l:Low.Facts) (f) (t:Test f):mu*∫x,f x^2≤form₁ pot f f+∑a∈range nz,pw a*(∫x,stp (zz a) x*f x)^2:=by
  have vi:Integrable fun x=>(ef x-cap x)*f x^2:=by fun_prop
  have f1:Integrable f:=by fun_prop
  have f2:Integrable fun x=>f x^2:=by fun_prop
  have C:=sum_le_sum fun i I=>cellb g h (i:=i) I t vi fun x X=>by rw [efi g I X]
  --> C : ∑ i ∈ range nc, (mu + ka) * ∫ (x : Space) in cel i, f x ^ 2 ≤ ∑ i ∈ range nc, (((ep * ∫ (x : Space) in cel i, gradSq f x) + ∫ (x : Space) in cel i, (ef x - cap x) * f x ^ 2) + DD i * (∫ (x : Space) in cel i, f x) ^ 2)
  simp only [sum_add_distrib,←mul_sum,←isplit g vi,←isplit g f2,←isplit g (igrad t)] at C
  --> C : (mu + ka) * ∫ (x : Space) in big, f x ^ 2 ≤ ((ep * ∫ (x : Space) in big, gradSq f x) + ∫ (x : Space) in big, (ef x - cap x) * f x ^ 2) + ∑ x ∈ range nc, DD x * (∫ (x : Space) in cel x, f x) ^ 2
  obtain ⟨c,e⟩:=exc fun i=>∫x in cel i,f x
  --> c : ℕ → ℝ
  --> e : (2 * ∑ i ∈ range nc, c i * ∫ (x : Space) in cel i, f x) - quad nc GG c = quad nc (fun i j => (if i = j then DD i else 0) + ((if i = j then DD i else 0) - DD i * GG i j * DD j + ∑ a ∈ range ny, WW i a * yy a j)) fun i => ∫ (x : Space) in cel i, f x
  have G:=green g r t c
  --> G : (2 * ∑ i ∈ range nc, c i * ∫ (x : Space) in cel i, f x) - quad nc GG c ≤ ((0.49979 - ep) * ∫ (x : Space) in big, gradSq f x) + ka * ∫ (x : Space) in big, f x ^ 2
  rw [e,quad_add,quad_diagonal] at G
  --> G : (∑ i ∈ range nc, DD i * (∫ (x : Space) in cel i, f x) ^ 2 + quad nc (fun i j => (if i = j then DD i else 0) - DD i * GG i j * DD j + ∑ a ∈ range ny, WW i a * yy a j) fun i => ∫ (x : Space) in cel i, f x) ≤ …
  have P:0≤quad nc _ _:=l.2.2.1 fun i=>∫x in cel i,f x
  --> P : 0 ≤ quad nc (fun i j => (if i = j then DD i else 0) - DD i * GG i j * DD j + ∑ a ∈ range ny, WW i a * yy a j + ∑ a ∈ range nz, pw a * (zz a i * zz a j)) fun i => ∫ (x : Space) in cel i, f x
  rw [quad_add,quad_sum] at P
  --> P : 0 ≤ (quad nc (fun i j => …) …) + ∑ a ∈ range nz, quad nc (fun i j => pw a * (zz a i * zz a j)) fun i => ∫ (x : Space) in cel i, f x
  simp only [quad_mul,quad_outer,←sq] at P
  --> P : 0 ≤ … + ∑ x ∈ range nz, pw x * (∑ i ∈ range nc, zz x i * ∫ (x : Space) in cel i, f x) ^ 2
  have O:∫x in bigᶜ,mu*f x^2≤∫x in bigᶜ,(ef x-cap x)*f x^2:=setIntegral_mono_on (f2.const_mul _).integrableOn vi.integrableOn measurableSet_cuboid.compl fun x X=>mul_le_mul_of_nonneg_right (l.1.1.trans (outer g h X)) (sq_nonneg _)
  have mb:MeasurableSet big:=measurableSet_cuboid
  rw [integral_const_mul,setIntegral_compl mb f2,setIntegral_compl mb vi] at O
  --> O : mu * (∫ (x : Space), f x ^ 2 ∂volume - ∫ (x : Space) in big, f x ^ 2 ∂volume) ≤ ∫ (x : Space), (ef x - cap x) * f x ^ 2 ∂volume - ∫ (x : Space) in big, (ef x - cap x) * f x ^ 2 ∂volume
  have T:=setIntegral_le_integral (s:=big) (igrad t) (.of_forall fun x=>sum_nonneg fun _ _=>sq_nonneg _)
  --> T : ∫ (x : Space) in big, gradSq f x ≤ ∫ (x : Space), gradSq f x
  rw [form₁_self wpot t.trial]
  --> ⊢ mu * ∫ (x : Space), f x ^ 2 ≤ ((∫ (x : Space), gradSq f x) / 2 + ∫ (x : Space), pot x * f x ^ 2) + …
  simp only [istp _ fun _ _=>f1.integrableOn]
  --> ⊢ mu * ∫ (x : Space), f x ^ 2 ≤ … + ∑ x ∈ range nz, pw x * (∑ i ∈ range nc, zz x i * ∫ (x : Space) in cel i, f x) ^ 2
  have U:=uncap t
  --> U : ∫ (x : Space), (ef x - cap x) * f x ^ 2 ≤ (∫ (x : Space), pot x * f x ^ 2) + 21e-5 * ∫ (x : Space), gradSq f x
  simp only [mul_comm (zz _ _),mul_comm (DD _) (_^2)] at P C G ⊢
  --> P : 0 ≤ … + ∑ x ∈ range nz, pw x * (∑ x_1 ∈ range nc, (∫ (x : Space) in cel x_1, f x) * zz x x_1) ^ 2
  --> C : … ≤ … + ∑ x ∈ range nc, (∫ (x : Space) in cel x, f x) ^ 2 * DD x
  --> G : (∑ x ∈ range nc, (∫ (x : Space) in cel x, f x) ^ 2 * DD x + …) ≤ …
  --> ⊢ mu * ∫ (x : Space), f x ^ 2 ≤ … + ∑ x ∈ range nz, pw x * (∑ x_1 ∈ range nc, (∫ (x : Space) in cel x_1, f x) * zz x x_1) ^ 2
  linarith only [U,P,C,G,O,T]
lemma lower (g:Geo.Facts) (r:Gr.Facts) (h:Cel.Facts) (l:Low.Facts):low (nuclearRepulsion nuclei)≤quantity:=by
  refine (regular_molecule 20 17 nuclei).le_groundEnergy_iff_states.2 fun ψ ⟨s,c,p,n⟩=>?_
  --> ψ : (Fin 20 → Space) → ℝ;  x✝ : (molecule 20 17 nuclei).IsState ψ;  s : ContDiff ℝ (↑⊤) ψ
  --> c : HasCompactSupport ψ;  p : (molecule 20 17 nuclei).Allowed ψ
  --> n : ∫ (x : Fin 20 → Space), ψ x ^ 2 = 1
  --> ⊢ low (nuclearRepulsion nuclei) ≤ (molecule 20 17 nuclei).energy ψ
  have t:Test ψ:=⟨s,c⟩
  have Z (a b):∫x,stp (zz a) x*stp (zz b) x=zg a b:=sstp g _ _
  have Z2 (a):∫x,stp (zz a) x^2=zg a a:=by simp only [sq,Z]
  have A:=filling_squares (up:=17) 0 (by norm_num) p t wpot (fun a _=>rstp (zz a)) (fun a (A:a∈range nz)=>l.1.2.2 a (by rg)) (oneb g r h l)
  --> A : (↑(spinCount 20 17 0) * mu - ∑ a ∈ range nz, pw a * ∫ (y : Space), stp (zz a) y ^ 2) * ∫ (x : Config 20), ψ x ^ 2 ≤ ∑ i with spin 17 i = 0, ((∫ (x : Config 20), gradSqOf i ψ x) / 2 + ∫ (x : Config 20), pot (x i) * ψ x ^ 2)
  have B:=filling_squares (up:=17) (t:=range nz) (e:=mu-cut) 1 (by norm_num) p t wpot (fun a _=>rstp (zz a)) (fun a _=>le_max_right (pw a-cut) 0) (fun f t=>by
    --> f : Space → ℝ;  t : Test f
    --> ⊢ (mu - cut) * ∫ (y : Space), f y ^ 2 ≤ form₁ pot f f + ∑ a ∈ range nz, max (pw a - cut) 0 * (∫ (y : Space), stp (zz a) y * f y) ^ 2
    have b:=bessel_of_gram_le (μ:=volume) (f:=f) (u:=fun a=>stp (zz a)) (range nz) (fun _ _=>Decays₂.memLp (by fun_prop)) (fun c=>by
      --> c : ℕ → ℝ
      --> ⊢ ∑ i ∈ range nz, ∑ j ∈ range nz, (c i * ∫ (x : Space), stp (zz i) x * stp (zz j) x) * c j ≤ ∑ i ∈ range nz, c i ^ 2
      have:=quad_le l.2.1 c
      --> this : quad nz zg c ≤ quad nz (fun i j => if i = j then 1 else 0) c
      rw [quad_diagonal] at this;simpa [Z,quad] using this) (Decays₂.memLp (by fun_prop))
    --> b : ∑ i ∈ range nz, (∫ (x : Space), stp (zz i) x * f x) ^ 2 ≤ ∫ (x : Space), f x ^ 2
    have:=sum_le_sum (s:=range nz) fun a _=>mul_le_mul_of_nonneg_right (le_max_left (pw a-cut) 0) (sq_nonneg (∫x,stp (zz a) x*f x))
    --> this : ∑ i ∈ range nz, (pw i - cut) * (∫ (x : Space), stp (zz i) x * f x) ^ 2 ≤ ∑ i ∈ range nz, max (pw i - cut) 0 * (∫ (x : Space), stp (zz i) x * f x) ^ 2
    simp only [sub_mul,sum_sub_distrib,←mul_sum] at this
    --> this : ∑ x ∈ range nz, pw x * (∫ (x_1 : Space), stp (zz x) x_1 * f x_1) ^ 2 - cut * ∑ i ∈ range nz, … ≤ …
    linarith [oneb g r h l f t,mul_le_mul_of_nonneg_left b l.1.2.1])
  --> B : (↑(spinCount 20 17 1) * (mu - cut) - ∑ a ∈ range nz, max (pw a - cut) 0 * ∫ (y : Space), stp (zz a) y ^ 2) * ∫ (x : Config 20), ψ x ^ 2 ≤ ∑ i with spin 17 i = 1, ((∫ (x : Config 20), gradSqOf i ψ x) / 2 + ∫ (x : Config 20), pot (x i) * ψ x ^ 2)
  have S:=add_spins A B
  --> S : ((↑(spinCount 20 17 0) * mu - ∑ a ∈ range nz, pw a * ∫ (y : Space), stp (zz a) y ^ 2) * ∫ (x : Config 20), ψ x ^ 2) + (↑(spinCount 20 17 1) * (mu - cut) - ∑ a ∈ range nz, max (pw a - cut) 0 * ∫ (y : Space), stp (zz a) y ^ 2) * ∫ (x : Config 20), ψ x ^ 2 ≤ ∑ i, ((∫ (x : Config 20), gradSqOf i ψ x) / 2 + ∫ (x : Config 20), pot (x i) * ψ x ^ 2)
  simp only [n,Z2,show spinCount 20 17 0=17 from rfl,show spinCount 20 17 1=3 from rfl,Nat.cast_ofNat,sum_add_distrib] at S
  --> S : (17 * mu - ∑ x ∈ range nz, pw x * zg x x) * 1 + (3 * (mu - cut) - ∑ x ∈ range nz, max (pw x - cut) 0 * zg x x) * 1 ≤ ∑ x, (∫ (x_1 : Config 20), gradSqOf x ψ x_1) / 2 + ∑ x, ∫ (x_1 : Config 20), pot (x_1 x) * ψ x_1 ^ 2
  obtain ⟨K,k⟩:∃K:ℝ,K=(∑a∈range 6,∑j∈range 3,∑b∈range 6,∑l∈range 3,qq a j*sof (1/√(vv a j+vv b l)) (rr a b)*qq b l)/2:=⟨_,rfl⟩
  have W (x):∃w,0<w∧ef x=scr w x:=by
    by_cases! e:∃i∈range nc,x∈cel i
    --> e : ∃ i ∈ range nc, x ∈ cel i
    · obtain ⟨i,I,X⟩:=e;/-> i : ℕ;  I : i ∈ range nc;  X : x ∈ cel i -/ exact ⟨_,(h.2.2.2.2.1 i (by rg)).1,efi g I X⟩
    --> e : ∀ i ∈ range nc, x ∉ cel i
    · exact ⟨_,by norm_num,efo e⟩
  choose w w0 we using W
  --> w : Space → ℝ;  w0 : ∀ (x : Space), 0 < w x;  we : ∀ (x : Space), ef x = scr (w x) x
  have I (i:Fin 20):Integrable fun x:Config 20=>pot (x i)*ψ x^2:=by have:=wpot;/-> this : Weight pot -/ fun_prop
  have J:=integrable_finsetSum univ fun i _=>I i
  --> J : Integrable (fun a => ∑ i, pot (a i) * ψ a ^ 2) volume
  have L:Integrable fun x=>(nuclearRepulsion nuclei-K)*ψ x^2:=by fun_prop
  have V:=(regular_molecule 20 17 nuclei).weight
  --> V : Weight (molecule 20 17 nuclei).potential
  have M:=integral_mono_ae (g:=fun x=>(molecule 20 17 nuclei).potential x*ψ x^2) (J.add L) (by fun_prop) (by
    --> ⊢ ((fun a => ∑ i, pot (a i) * ψ a ^ 2) + fun x => (nuclearRepulsion nuclei - K) * ψ x ^ 2) ≤ᵐ[volume] fun x => (molecule 20 17 nuclei).potential x * ψ x ^ 2
    filter_upwards [ae_distinct] with x d
    --> x : Fin 20 → Space;  d : ∀ (i j : Fin 20), i ≠ j → x i ≠ x j
    --> ⊢ ((fun a => ∑ i, pot (a i) * ψ a ^ 2) + fun x => (nuclearRepulsion nuclei - K) * ψ x ^ 2) x ≤ (molecule 20 17 nuclei).potential x * ψ x ^ 2
    simp only [Pi.add_apply,←sum_mul,←add_mul]
    --> ⊢ (∑ i, pot (x i) + (nuclearRepulsion nuclei - K)) * ψ x ^ 2 ≤ (molecule 20 17 nuclei).potential x * ψ x ^ 2
    refine mul_le_mul_of_nonneg_right ?_ (sq_nonneg _)
    --> ⊢ ∑ i, pot (x i) + (nuclearRepulsion nuclei - K) ≤ (molecule 20 17 nuclei).potential x
    have O:=(onsager_clouds x (fun i=>w0 (x i)) (range 6×ˢrange 3) (fun a=>qq a.1 a.2) (fun a=>RR a.1) (v:=fun a=>vv a.1 a.2) (fun a A=>by obtain ⟨_,_⟩:=mem_product.1 A;exact (h.1 a.1 (by rg) a.2 (by rg)).2)).trans (sum_le_sum fun i _=>sum_le_sum fun j J=>softCoulomb_le _ (norm_sub_pos_iff.2 (d i j (mem_Iio.1 J).ne')))
    --> O : ∑ i, (∑ a ∈ range 6 ×ˢ range 3, qq a.1 a.2 * softCoulomb (1 / √(w (x i) + vv a.1 a.2)) ‖x i - RR a.1‖ - 1 / √(2 * Real.pi * w (x i))) - (∑ a ∈ range 6 ×ˢ range 3, ∑ b ∈ range 6 ×ˢ range 3, qq a.1 a.2 * softCoulomb (1 / √(vv a.1 a.2 + vv b.1 b.2)) ‖RR a.1 - RR b.1‖ * qq b.1 b.2) / 2 ≤ ∑ i, ∑ i_1 < i, 1 / ‖x i - x i_1‖
    have e (m a b):softCoulomb m ‖RR a-RR b‖=sof m (rr a b):=by simp only [softCoulomb_eq_boys,sof,rr,nsq,sum_range,PiLp.sub_apply,RRk]
    simp only [sum_product,e,←k,sum_sub_distrib] at O
    --> O : ∑ x_1, ∑ x_2 ∈ range 6, ∑ x_3 ∈ range 3, qq x_2 x_3 * softCoulomb (1 / √(w (x x_1) + vv x_2 x_3)) ‖x x_1 - RR x_2‖ - ∑ x_1, 1 / √(2 * Real.pi * w (x x_1)) - K ≤ ∑ i, ∑ i_1 < i, 1 / ‖x i - x i_1‖
    simp only [molecule,coulomb,nsum,pot,we,scr,sum_sub_distrib];/-> ⊢ ∑ x_1, ∑ a ∈ range 6, ∑ j ∈ range 3, qq a j * softCoulomb (1 / √(w (x x_1) + vv a j)) ‖x x_1 - RR a‖ - ∑ x_1, 1 / √(2 * Real.pi * w (x x_1)) - ∑ x_1, ∑ a ∈ range 6, ZZ a / ‖x x_1 - RR a‖ + (nuclearRepulsion nuclei - K) ≤ ∑ x_1, ∑ j < x_1, 1 / ‖x x_1 - x j‖ - ∑ x_1, ∑ a ∈ range 6, ZZ a / ‖x x_1 - RR a‖ + nuclearRepulsion nuclei -/ linarith only [O])
  --> M : ∫ (x : Fin 20 → Space), ((fun a => ∑ i, pot (a i) * ψ a ^ 2) + fun x => (nuclearRepulsion nuclei - K) * ψ x ^ 2) x ≤ ∫ (x : Fin 20 → Space), (molecule 20 17 nuclei).potential x * ψ x ^ 2
  rw [integral_add' J L,integral_finsetSum _ fun i _=>I i,integral_const_mul,n] at M
  --> M : (∑ i, ∫ (a : Config 20), pot (a i) * ψ a ^ 2) + (nuclearRepulsion nuclei - K) * 1 ≤ …
  rw [energy_eq V t.trial,low,←k]
  --> ⊢ 17 * mu - ∑ a ∈ range nz, pw a * zg a a + 3 * (mu - cut) - ∑ a ∈ range nz, max (pw a - cut) 0 * zg a a + nuclearRepulsion nuclei - K ≤ ∑ i, (∫ (x : Config 20), gradSqOf i ψ x) / (2 * (molecule 20 17 nuclei).mass i) + ∫ (x : Fin 20 → Space), (molecule 20 17 nuclei).potential x * ψ x ^ 2
  simp only [show ∀i,(molecule 20 17 nuclei).mass i=1 from fun _=>rfl,mul_one]
  --> ⊢ … ≤ ∑ x, (∫ (x_1 : Config 20), gradSqOf x ψ x_1) / 2 + …
  linarith only [M,S]
end

-- Module Up
def Up.Facts : Prop :=
  (∀ «i» : ℕ, «i» < (17 : ℕ) → ((0 : ℝ) < (Numerics.«Wa» «i» «i»))) ∧
  (∀ «i» : ℕ, «i» < (3 : ℕ) → ((0 : ℝ) < (Numerics.«Wb» «i» «i»))) ∧
  (∀ «p» : ℕ, «p» < (Numerics.«nb») → ((0 : ℝ) < (Numerics.«ga» «p»))) ∧
  True
section
open QM Numerics Finset
lemma EUe (p q r s:ℕ):EU (max p q) (min p q) (max r s) (min r s)=eri p q r s (ga p+ga q) (ga r+ga s):=by
  have k (p q):KK p q=KK q p:=by
    have z (h u v):qm_expansion 0 0 0 h u v=1:=by rw [qm_expansion];/-> ⊢ (if 0 + 0 < 0 then 0 else if 0 > 0 then (if 0 = 0 then 0 else h * qm_expansion (0 - 1) 0 (0 - 1) h u v) + u * qm_expansion (0 - 1) 0 0 h u v + ↑(0 + 1) * qm_expansion (0 - 1) 0 (0 + 1) h u v else if 0 > 0 then (if 0 = 0 then 0 else h * qm_expansion 0 (0 - 1) (0 - 1) h u v) + v * qm_expansion 0 (0 - 1) 0 h u v + ↑(0 + 1) * qm_expansion 0 (0 - 1) (0 + 1) h u v else 1) = 1 -/ simp
    simp only [KK,qm_product,z,add_comm (ga p),mul_comm (ga p),sub_sq_comm (gA p _)]
  have c (p q k):pc p q k=pc q p k:=by unfold pc;/-> ⊢ (ga p * gA p k + ga q * gA q k) / (ga p + ga q) = (ga q * gA q k + ga p * gA p k) / (ga q + ga p) -/ ring
  have e (p q r s:ℕ) (a:q ≤ p) (b:s ≤ r):EU p q r s=eri p q r s (ga p+ga q) (ga r+ga s):=by
    by_cases h:r ≤ p
    --> h : r ≤ p
    · simp [EU,ET,a,b,h]
    --> h : ¬r ≤ p
    · simp only [EU,ET,a,b,h,le_of_not_ge h,and_self,if_true,if_false]
      --> ⊢ eri r s p q (ga r + ga s) (ga p + ga q) = eri p q r s (ga p + ga q) (ga r + ga s)
      generalize ga p+ga q=x
      --> x : ℝ  ⊢ eri r s p q (ga r + ga s) x = eri p q r s x (ga r + ga s)
      simp only [eri,add_comm x,mul_comm x,sub_sq_comm (pc p q _)];/-> ⊢ 2 * Real.pi ^ 2 * √(Real.pi / (ga r + ga s + x)) * KK r s * KK p q * boys 0 ((ga r + ga s) * x / (ga r + ga s + x) * ∑ k ∈ range 3, (pc r s k - pc p q k) ^ 2) = 2 * Real.pi ^ 2 * √(Real.pi / (ga r + ga s + x)) * KK p q * KK r s * boys 0 ((ga r + ga s) * x / (ga r + ga s + x) * ∑ x ∈ range 3, (pc r s x - pc p q x) ^ 2) -/ ring
  rw [e _ _ _ _ min_le_max min_le_max]
  --> ⊢ eri (max p q) (min p q) (max r s) (min r s) (ga (max p q) + ga (min p q)) (ga (max r s) + ga (min r s)) = …
  rcases le_total p q with a|a <;> rcases le_total r s with b|b <;>
    simp only [max_eq_left,max_eq_right,min_eq_left,min_eq_right,a,b,eri,k q p,k s r,c q p,c s r,add_comm (ga q) (ga p),add_comm (ga s) (ga r)]
noncomputable def bas (p:ℕ) := gto (ga p) (.toLp 2 fun k=>gA p k) (fun _=>0)
lemma hc0 (p:ℝ) (X:Space) (l:Fin 3→ℕ) (h:l=![0,0,0]): hermiteCoulomb 0 p l X=boys 0 (p*(X 0^2+X 1^2+X 2^2)) := by
  subst h
  --> ⊢ hermiteCoulomb 0 p ![0, 0, 0] X = boys 0 (p * (X.ofLp 0 ^ 2 + X.ofLp 1 ^ 2 + X.ofLp 2 ^ 2))
  rw [hermiteCoulomb_eq]
  --> ⊢ qm_hermite_coulomb p (![0, 0, 0] 0) (![0, 0, 0] 1) (![0, 0, 0] 2) (X.ofLp 0) (X.ofLp 1) (X.ofLp 2) = …
  change qm_hermite_coulomb p 0 0 0 _ _ _=_
  --> ⊢ qm_hermite_coulomb p 0 0 0 (X.ofLp 0) (X.ofLp 1) (X.ofLp 2) = …
  have a (x):qm_gauss_coefficient 0 0 x=1:=by rw [qm_gauss_coefficient];simp
  have b (x e t):qm_boys_down 0 0 x e t=t:=by rw [qm_boys_down];/-> ⊢ (if 0 = 0 then t else (2 * x * qm_boys_down (0 + 1) (0 - 1) x e t + e) / (2 * ↑0 + 1)) = t -/ simp
  simp [qm_hermite_coulomb,a,b]
lemma upper (h:Up.Facts): quantity≤upp (nrep 6) := by
  have ha:=h.1
  --> ha : ∀ i < 17, 0 < Wa i i
  have hb:=h.2.1
  --> hb : ∀ i < 3, 0 < Wb i i
  have hg:∀p<nb,0<ga p:=by have:=h.2.2;/-> this : (∀ p < nb, 0 < ga p) ∧ True -/ simpa using this
  have t:∀p<nb,Trial (bas p):=fun p hp=>by have:=hg p hp;unfold bas;/-> p : ℕ;  hp : p < nb;  this : 0 < ga p  ⊢ Trial (gto (ga p) (WithLp.toLp 2 fun k => gA p ↑k) fun x => 0) -/ fun_prop (disch:=assumption)
  have S:∀p<nb,∀q<nb,∫y,bas p y*bas q y=SS p q:=fun p hp q hq=>by
    --> p : ℕ;  hp : p < nb;  q : ℕ;  hq : q < nb  ⊢ ∫ (y : Space), bas p y * bas q y = SS p q
    unfold bas;rw [gto_overlap (add_pos (hg p hp) (hg q hq)),SS,prod_range];/-> ⊢ ∏ k, qm_overlap (ga p) ((WithLp.toLp 2 fun k => gA p ↑k).ofLp k) 0 (ga q) ((WithLp.toLp 2 fun k => gA q ↑k).ofLp k) 0 = ∏ i, ov p q ↑i -/ rfl
  have A:=orbitals_of_gramSchmidt (n:=17) (U:=Ua) t SS (fun i=>gC (0+i)) Wa S (fun j _ i _=>by rw [Wa];rfl) (fun i p=>by rw [Ua]) (by simpa using ha)
  --> A : Orbitals 17 (combine nb bas Ua)
  have B:=orbitals_of_gramSchmidt (n:=3) (U:=Ub) t SS (fun i=>gC (17+i)) Wb S (fun j _ i _=>by rw [Wb];rfl) (fun i p=>by rw [Ub]) (by simpa using hb)
  --> B : Orbitals 3 (combine nb bas Ub)
  obtain ⟨a,b,c⟩:=occupy_spec (N:=20) A B rfl
  --> a : Trial (occupy 20 17 (combine nb bas Ua) (combine nb bas Ub))
  --> b : Pauli 17 (occupy 20 17 (combine nb bas Ua) (combine nb bas Ub))
  --> c : ∫ (x : Config 20), occupy 20 17 (combine nb bas Ua) (combine nb bas Ub) x ^ 2 = 1
  refine (regular_molecule 20 17 nuclei).groundEnergy_le ((smoothable_pauli 17).admits a b) (by rw [c];norm_num) (le_of_eq ?_)
  --> ⊢ (molecule 20 17 nuclei).energy (occupy 20 17 (combine nb bas Ua) (combine nb bas Ub)) = upp (nrep 6) * ∫ (x : Config 20), occupy 20 17 (combine nb bas Ua) (combine nb bas Ub) x ^ 2
  rw [c,mul_one,←form_self,(elements_molecule 20 17 nuclei).density (P:=Pa) (Q:=Pb) t A B rfl (fun _ _=>rfl) (fun _ _=>rfl),upp]
  refine congrArg₂ _ (congrArg₂ _ (by rw [nuc,nuclearRepulsion_nucleiOf];rfl) ?_) (congrArg (·/(2:ℝ)) ?_)
  --> ⊢ ∑ p ∈ range nb, ∑ q ∈ range nb, (Pa p q + Pb p q) * form₁ (fun y => -(List.map (fun n => n.1 / ‖y - n.2‖) nuclei).sum) (bas p) (bas q) = ∑ p ∈ range nb, ∑ q ∈ range nb, (Pa p q + Pb p q) * h1 p q
  all_goals
    refine sum_congr rfl fun p hp=>sum_congr rfl fun q hq=>?_
    rw [mem_range] at hp hq
    have pq:=add_pos (hg p hp) (hg q hq)
  --> p : ℕ;  hp : p < nb;  q : ℕ;  hq : q < nb;  pq : 0 < ga p + ga q  ⊢ … = (Pa p q + Pb p q) * h1 p q
  · congr 1
    --> ⊢ form₁ (fun y => -(List.map (fun n => n.1 / ‖y - n.2‖) nuclei).sum) (bas p) (bas q) = h1 p q
    have tp:=t p hp
    --> tp : Trial (bas p)
    have tq:=t q hq
    --> tq : Trial (bas q)
    simp only [nsum]
    --> ⊢ form₁ (fun y => -∑ a ∈ range 6, ZZ a / ‖y - RR a‖) (bas p) (bas q) = h1 p q
    rw [form₁_eq (by fun_prop) tp tq]
    --> ⊢ ∑ k, (∫ (x : Space), pd (unit k) (bas p) x * pd (unit k) (bas q) x) / 2 + ∫ (x : Space), (-∑ a ∈ range 6, ZZ a / ‖x - RR a‖) * (bas p x * bas q x) = h1 p q
    have e:∫x,(-∑a∈range 6,ZZ a/‖x-RR a‖)*(bas p x*bas q x)= -∑a∈range 6,ZZ a*∫x,1/‖x-RR a‖*(bas p x*bas q x):=by
      simp only [neg_mul,integral_neg,sum_mul,←integral_const_mul]
      --> ⊢ -∫ (a : Space), ∑ i ∈ range 6, ZZ i / ‖a - RR i‖ * (bas p a * bas q a) = -∑ x ∈ range 6, ∫ (a : Space), ZZ x * (1 / ‖a - RR x‖ * (bas p a * bas q a))
      rw [integral_finsetSum _ (fun _ _=>by fun_prop)]
      --> ⊢ -∑ i ∈ range 6, ∫ (a : Space), … = …
      congr! 4;/-> a✝ : x✝¹ ∈ range 6;  x✝ : Space  ⊢ ZZ x✝¹ / ‖x✝ - RR x✝¹‖ * (bas p x✝ * bas q x✝) = ZZ x✝¹ * (1 / ‖x✝ - RR x✝¹‖ * (bas p x✝ * bas q x✝)) -/ ring
    rw [e,h1,←sub_eq_add_neg]
    --> ⊢ … - ∑ a ∈ range 6, ZZ a * ∫ (x : Space), 1 / ‖x - RR a‖ * (bas p x * bas q x) = (∑ k ∈ range 3, ∏ j ∈ range 3, if j = k then qm_slopes (ga p) (gA p j) 0 (ga q) (gA q j) 0 else ov p q j) / 2 - ∑ a ∈ range 6, ZZ a * (2 * Real.pi * KK p q * boys 0 ((ga p + ga q) * ∑ k ∈ range 3, (pc p q k - XX a k) ^ 2))
    congr 1
    --> ⊢ ∑ k, (∫ (x : Space), pd (unit k) (bas p) x * pd (unit k) (bas q) x) / 2 = (∑ k ∈ range 3, ∏ j ∈ range 3, if j = k then qm_slopes (ga p) (gA p j) 0 (ga q) (gA q j) 0 else ov p q j) / 2
    · simp [bas,gto_slopes pq,sum_range,prod_range,ov,Fin.val_inj,sum_div]
    --> ⊢ ∑ a ∈ range 6, ZZ a * ∫ (x : Space), 1 / ‖x - RR a‖ * (bas p x * bas q x) = ∑ a ∈ range 6, ZZ a * (2 * Real.pi * KK p q * boys 0 ((ga p + ga q) * ∑ k ∈ range 3, (pc p q k - XX a k) ^ 2))
    · refine sum_congr rfl fun a _=>congrArg _ ?_
      --> a : ℕ;  x✝ : a ∈ range 6  ⊢ … = 2 * Real.pi * KK p q * …
      unfold bas;rw [gto_coulomb pq]
      --> ⊢ (2 * Real.pi / (ga p + ga q) * hermiteSum (ga p) (WithLp.toLp 2 fun k => gA p ↑k) (fun x => 0) (ga q) (WithLp.toLp 2 fun k => gA q ↑k) (fun x => 0) fun t => hermiteCoulomb 0 (ga p + ga q) t (productCentre (ga p) (WithLp.toLp 2 fun k => gA p ↑k) (ga q) (WithLp.toLp 2 fun k => gA q ↑k) - RR a)) = …
      simp [hermiteSum,hc0,KK,pc,productCentre,RRk,sum_range_succ,prod_range_succ];ring
  --> p : ℕ;  hp : p < nb;  q : ℕ;  hq : q < nb;  pq : 0 < ga p + ga q
  --> ⊢ ∑ r ∈ range nb, ∑ s ∈ range nb, ((Pa p q + Pb p q) * (Pa r s + Pb r s) - Pa p s * Pa q r - Pb p s * Pb q r) * ∫ (y : Space) (z : Space), (bas p * bas q) y * (bas r * bas s) z / ‖y - z‖ = ∑ r ∈ range nb, ∑ s ∈ range nb, ((Pa p q + Pb p q) * (Pa r s + Pb r s) - Pa p s * Pa q r - Pb p s * Pb q r) * EU (max p q) (min p q) (max r s) (min r s)
  · refine sum_congr rfl fun r hr=>sum_congr rfl fun s hs=>congrArg _ ?_
    --> r : ℕ;  hr : r ∈ range nb;  s : ℕ;  hs : s ∈ range nb
    --> ⊢ ∫ (y : Space) (z : Space), (bas p * bas q) y * (bas r * bas s) z / ‖y - z‖ = EU (max p q) (min p q) (max r s) (min r s)
    simp only [Pi.mul_apply,bas]
    --> ⊢ ∫ (y : Space) (z : Space), gto (ga p) (WithLp.toLp 2 fun k => gA p ↑k) (fun x => 0) y * gto (ga q) (WithLp.toLp 2 fun k => gA q ↑k) (fun x => 0) y * (gto (ga r) (WithLp.toLp 2 fun k => gA r ↑k) (fun x => 0) z * gto (ga s) (WithLp.toLp 2 fun k => gA s ↑k) (fun x => 0) z) / ‖y - z‖ = …
    rw [gto_repulsion pq (add_pos (hg r (mem_range.1 hr)) (hg s (mem_range.1 hs)))]
    simp [hermiteSum,hc0,EUe,eri,KK,pc,productCentre,sum_range_succ,prod_range_succ,←div_div];ring
end

-- Module Main
def Main.Facts : Prop :=
  (((-(146.4331 : ℝ)) ≤ (Numerics.«low» (Numerics.«nrep» (6 : ℕ)))) ∧ ((Numerics.«upp» (Numerics.«nrep» (6 : ℕ))) < (-(121.633 : ℝ)))) ∧
  True
theorem Facts.Geo (h : _root_.Facts) : Geo.Facts :=
  ⟨h.1, h.2.1, h.2.2.1, trivial⟩
theorem Facts.Gr (h : _root_.Facts) : Gr.Facts :=
  ⟨h.2.2.2.1, h.2.2.2.2.1, h.2.2.2.2.2.1, trivial⟩
theorem Facts.Cel (h : _root_.Facts) : Cel.Facts := …  -- left out, as it's much like another proof
theorem Facts.Low (h : _root_.Facts) : Low.Facts :=
  ⟨h.2.2.2.2.2.2.2.2.2.2.2.2.1, h.2.2.2.2.2.2.2.2.2.2.2.2.2.1, h.2.2.2.2.2.2.2.2.2.2.2.2.2.2.1, trivial⟩
theorem Facts.Up (h : _root_.Facts) : Up.Facts := …  -- left out, as it's much like another proof
theorem Facts.Main (h : _root_.Facts) : Main.Facts :=
  ⟨h.2.2.2.2.2.2.2.2.2.2.2.2.2.2.2.2.2.2.1, trivial⟩
section
theorem main : Facts → Claim (-146.4331) ∧ ¬Claim (-121.633) := by
  intro h
  --> h : Facts
  have a:=lower h.Geo h.Gr h.Cel h.Low
  --> a : Numerics.low (nuclearRepulsion nuclei) ≤ quantity
  have e:nuclearRepulsion nuclei=Numerics.nrep 6:=by rw [nuc,QM.nuclearRepulsion_nucleiOf];/-> ⊢ ∑ a ∈ Finset.range 6, ∑ b ∈ Finset.range a, Numerics.ZZ a * Numerics.ZZ b / √(∑ k ∈ Finset.range 3, (Numerics.XX a k - Numerics.XX b k) ^ 2) = Numerics.nrep 6 -/ rfl
  rw [e] at a
  --> a : Numerics.low (Numerics.nrep 6) ≤ quantity
  exact ⟨h.Main.1.1.trans a,not_le.2 ((upper h.Up).trans_lt h.Main.1.2)⟩
end
```
